# The shift of BeBH₂⁺ in a weak magnetic field: bounds proved in Lean

## Problem

I want rigorous lower and upper bounds on the change in the energy of the ion BeBH₂⁺ (SMILES [BeH][BH+]) when a magnetic field is switched on, in hartree. The field is uniform, along z, and of strength 0.017 in atomic units (one unit is 235,052 tesla). The change is the lowest energy with the field minus the lowest without it. In both, half of the spins point along z and half against it, so only the electrons' motion contributes. Otherwise the Hamiltonian is the nonrelativistic Coulomb one, with fixed point nuclei, and the energy includes their repulsion. The Lean file below gives their positions in bohr.

## Result

The exact value is between -0.88407 and 0.180061.

## The claim in Lean 4

```lean
import Mathlib

open MeasureTheory

abbrev Space := EuclideanSpace ℝ (Fin 3)

/-- `N` quantum particles: their masses, their potential energy, and a condition on their wave function. -/
structure Particles (N : ℕ) where
  mass : Fin N → ℝ
  potential : (Fin N → Space) → ℝ
  Allowed : ((Fin N → Space) → ℝ) → Prop

def Particles.IsState {N : ℕ} (S : Particles N) (ψ : (Fin N → Space) → ℝ) : Prop :=
  ContDiff ℝ (⊤ : ℕ∞) ψ ∧ HasCompactSupport ψ ∧ S.Allowed ψ ∧ ∫ x, ψ x ^ 2 = 1

noncomputable def kinetic {N : ℕ} (mass : Fin N → ℝ) (ψ : (Fin N → Space) → ℝ)
    (x : Fin N → Space) : ℝ :=
  ∑ i, ∑ k, fderiv ℝ ψ x (Pi.single i (EuclideanSpace.single k 1)) ^ 2 / (2 * mass i)

noncomputable def Particles.energy {N : ℕ} (S : Particles N) (ψ : (Fin N → Space) → ℝ) : ℝ :=
  ∫ x, (kinetic S.mass ψ x + S.potential x * ψ x ^ 2)

noncomputable def Particles.groundEnergy {N : ℕ} (S : Particles N) : ℝ :=
  sInf (S.energy '' {ψ | S.IsState ψ})

/-- The Pauli principle for electrons, of which the first `up` have spin up and the rest spin down. -/
def Pauli {N : ℕ} (up : ℕ) (ψ : (Fin N → Space) → ℝ) : Prop :=
  ∀ i j : Fin N, i ≠ j → (i.val < up ↔ j.val < up) → ∀ x, ψ (x ∘ Equiv.swap i j) = -ψ x

/-- The Coulomb energy of electrons at `x`, among nuclei given as (charge, position). -/
noncomputable def coulomb {N : ℕ} (nuclei : List (ℝ × Space)) (x : Fin N → Space) : ℝ :=
  ∑ i, ((∑ j ∈ Finset.Iio i, 1 / ‖x i - x j‖) - (nuclei.map fun n => n.1 / ‖x i - n.2‖).sum)

/-- The Coulomb repulsion of the nuclei, with each pair counted once. -/
noncomputable def nuclearRepulsion : List (ℝ × Space) → ℝ
  | [] => 0
  | n :: rest => (rest.map fun m => n.1 * m.1 / ‖n.2 - m.2‖).sum + nuclearRepulsion rest

/-- `N` electrons, `up` of them with spin up, among fixed nuclei. -/
noncomputable def molecule (N up : ℕ) (nuclei : List (ℝ × Space)) : Particles N where
  mass _ := 1
  potential x := coulomb nuclei x + nuclearRepulsion nuclei
  Allowed := Pauli up

/-- The same particles, with a further condition on their wave function. -/
def Particles.restrict {N : ℕ} (S : Particles N) (P : ((Fin N → Space) → ℝ) → Prop) : Particles N :=
  { S with Allowed := fun ψ => S.Allowed ψ ∧ P ψ }

/-- The same particles, with `V` added to their potential energy. -/
def Particles.perturb {N : ℕ} (S : Particles N) (V : (Fin N → Space) → ℝ) : Particles N :=
  { S with potential := fun x => S.potential x + V x }

/-- The energy levels, by the min-max principle. They are counted from 0, with multiplicity. -/
noncomputable def Particles.level {N : ℕ} (S : Particles N) (k : ℕ) : ℝ :=
  sInf {E | ∃ ψ : Fin (k + 1) → (Fin N → Space) → ℝ, ∀ c : Fin (k + 1) → ℝ, ∑ a, c a ^ 2 = 1 →
    S.IsState (∑ a, c a • ψ a) ∧ S.energy (∑ a, c a • ψ a) ≤ E}

noncomputable def mean {N : ℕ} (f ψ : (Fin N → Space) → ℝ) : ℝ :=
  ∫ x, f x * ψ x ^ 2

/-- The value of `A` in the ground state, or its least value if there are several: the lower limit of
`A ψ` as the energy of `ψ` tends to the lowest. -/
noncomputable def Particles.groundValue {N : ℕ} (S : Particles N) (A : ((Fin N → Space) → ℝ) → ℝ) : ℝ :=
  sSup {a | ∃ ε > 0, ∀ ψ, S.IsState ψ → S.energy ψ ≤ S.groundEnergy + ε → a ≤ A ψ}

/-- The lowest energy of particles of charge -1 in a magnetic field with vector potential `A`, without
their spins' energy. The wave function is complex. -/
noncomputable def Particles.magneticEnergy {N : ℕ} (S : Particles N) (A : Space → Space) : ℝ :=
  sInf {E | ∃ ψ : (Fin N → Space) → ℂ, ContDiff ℝ (⊤ : ℕ∞) ψ ∧ HasCompactSupport ψ ∧
    S.Allowed (fun x => (ψ x).re) ∧ S.Allowed (fun x => (ψ x).im) ∧ (∫ x, ‖ψ x‖ ^ 2) = 1 ∧
    E = ∫ x, ((∑ i, ∑ k, ‖fderiv ℝ ψ x (Pi.single i (EuclideanSpace.single k 1)) +
      Complex.I * (A (x i) k : ℝ) * ψ x‖ ^ 2 / (2 * S.mass i)) + S.potential x * ‖ψ x‖ ^ 2)}

/-- The lowest energy in a uniform field `B` along z, if `up` of the `N` electrons have spin along it. -/
noncomputable def energyInField (B : ℝ) (N up : ℕ) (nuclei : List (ℝ × Space)) : ℝ :=
  (molecule N up nuclei).magneticEnergy (fun r => !₂[-B * r 1 / 2, B * r 0 / 2, 0]) +
    B * ((up : ℝ) - (N : ℝ) / 2)

noncomputable def nuclei : List (ℝ × Space) :=
  [(4, !₂[-1.996, 0, 0]), (5, !₂[1.699, 0, 0]), (1, !₂[-4.46, 0, 0]),
   (1, !₂[3.947, 0, 0])]

noncomputable def quantity : ℝ :=
  energyInField 0.017 10 5 nuclei - (molecule 10 5 nuclei).groundEnergy

def Claim (bound : ℝ) : Prop :=
  bound ≤ quantity
```

## Numerical facts

These assertions were checked in ball arithmetic. The proof assumes them, as the proposition `Facts` about exact real numbers, with their definitions in the namespace `Numerics`. A body of `...` stands for an array in the certificate.

```python
def aa(j: Nat) -> Real: ...
def ww(m: Nat, j: Nat) -> Real: ...
def raw(m: Nat, t: Real) -> Real:
    return pi/4+sum(ww(m,j)*(max(t-0.5-aa(j),0)+min(t-0.5+aa(j),0)) for j in range(40))
def prof(m: Nat, t: Real) -> Real:
    return max(min(raw(m,t),pi/2),0)
def lip(m: Nat, r: Real) -> Real:
    return sum((ww(m,j) if aa(j)<r else 0) for j in range(40))
def dd(m: Nat) -> Real:
    return 35.91 if m==0 else 16.69
def ee(m: Nat) -> Real:
    return 0.003614 if m==0 else 0.075881
def cc(m: Nat) -> Real:
    return 0.056516 if m==0 else 0.018754
assert all(0<=aa(j) for j in range(40))
assert all(all(0<=ww(m,j) for j in range(40)) and sum(ww(m,j) for j in range(40))<=10 and raw(m,0.00003)<=0 and pi/2<=raw(m,0.99997) for m in range(2))
assert all(abs(sin(prof(m,i/2000000))**2-i/2000000)<=ee(m)-0.000015 for m in range(2) for i in range(2000001))
assert all(lip(m,i/200000+0.00001)**2/dd(m)**2+0.6*(0.017*dd(m))**2*(0.25-max(i/200000-ee(m),0)**2)<=cc(m) for m in range(2) for i in range(100001))
```

The certificate's arrays, by value or by size: aa: 40; ww: 2 × 40.

## Proof

Comments that start with `-->` or `/->` are Lean's own output: what is new in the first goal and its hypotheses before the next tactic, apart from very long entries. In them, … is a subterm that hasn't changed since that goal or hypothesis was last shown.

```lean
noncomputable section
abbrev X := Fin 10 → Space
abbrev J := Fin 10 × Fin 3
notation "Sm" => ContDiff ℝ ((⊤ : ℕ∞) : WithTop ℕ∞)
def bv (p:J) : X := Pi.single p.1 (EuclideanSpace.single p.2 1)
lemma bva (p:J) (i k) : bv p i k = if p=(i,k) then 1 else 0 := by
  rcases p with ⟨a,b⟩
  by_cases h:a=i <;> simp [bv,h,eq_comm] <;> tauto
section
variable {F:Type} [NormedAddCommGroup F] [NormedSpace ℝ F]
def D (f:X→ F) (x:X) (p:J) := fderiv ℝ f x (bv p)
lemma Dc {f:X→ F} (h:Sm f) : Continuous (D f) :=
  continuous_pi fun _ => (h.continuous_fderiv (by simp)).clm_apply continuous_const
lemma Dh {f:X→ F} (h:Sm f) (x p) : HasDerivAt (fun t:ℝ=>f (x+t•bv p)) (D f x p) 0 :=
  (h.differentiable (by simp) x).hasFDerivAt.hasLineDerivAt _
lemma De {f:X→ F} (h:Sm f) {x p v} (k:HasDerivAt (fun t:ℝ=>f (x+t•bv p)) v 0) : D f x p=v := (Dh h x p).unique k
end
@[fun_prop] lemma smR : Sm (fun x:ℝ=>(x:ℂ)) := Complex.ofRealCLM.contDiff
def Sy {T:Type} (f:X→ T) := ∀ i j:Fin 10,(i.val<5↔j.val<5)→ ∀x,f (x∘Equiv.swap i j)=f x
structure St (f:X→ ℂ) : Prop where
  s : Sm f
  c : HasCompactSupport f
  a : ∀ i j:Fin 10,i≠j→ (i.val<5↔j.val<5)→ ∀x,f (x∘Equiv.swap i j)= -f x
def kk (A:X→ J→ ℝ) (f:X→ ℂ) (x p) := ‖D f x p+Complex.I*A x p*f x‖^2/2
lemma ns (z:ℂ) : ‖z‖^2=z.re^2+z.im^2 := by rw [Complex.sq_norm,Complex.normSq_apply];ring
lemma St.i {f} (h:St f) {g:X→ ℝ} (c:Continuous g) (z:∀x,f x=0→ (∀p,D f x p=0)→ g x=0) : Integrable g :=
  c.integrable_of_hasCompactSupport (HasCompactSupport.intro h.c fun x hx=>z x (image_eq_zero_of_notMem_tsupport hx) (by simp [D,fderiv_of_notMem_tsupport ℝ hx]))
lemma St.w {f} (h:St f) {g:X→ ℝ} (c:Continuous g) : Integrable fun x=>g x*‖f x‖^2 :=
  h.i (c.mul (h.s.continuous.norm.pow 2)) (by intro x a _;/-> x : X;  a : f x = 0;  a✝ : ∀ (p : J), D f x p = 0  ⊢ g x * ‖f x‖ ^ 2 = 0 -/ simp [a])
lemma St.k {f A} (h:St f) (c:Continuous A) (p) : Integrable fun x=>kk A f x p := by
  have := Dc h.s; have := h.s.continuous
  --> this✝ : Continuous (D f);  this : Continuous f
  exact h.i (by unfold kk;fun_prop) (by intro x a b;/-> x : X;  a : f x = 0;  b : ∀ (p : J), D f x p = 0  ⊢ kk A f x p = 0 -/ simp [kk,a,b])
lemma St.ibp {f A} (h:St f) (c:Continuous A) (p) {F:X→ ℝ} (s:Sm F) :
    ∫x,((11*D F x p-121*F x^2)/2)*‖f x‖^2 ≤ ∫x,kk A f x p := by
  let r := fun x=>‖f x‖^2
  have sr:Sm r := h.s.norm_sq ℝ
  have dr (x) := De sr (Dh h.s x p).norm_sq
  --> dr : ∀ (x : X), D r x p = 2 * inner ℝ (f (x + 0 • bv p)) (D f x p)
  have := Dc s; have := Dc sr; have := s.continuous
  --> this✝¹ : Continuous (D F);  this✝ : Continuous (D r);  this : Continuous F
  have a:Integrable fun x=>D F x p*r x := h.w (by fun_prop)
  have b:Integrable fun x=>F x*D r x p := h.i (by fun_prop) (by intro x a _;/-> x : X;  a : f x = 0;  a✝ : ∀ (p : J), D f x p = 0  ⊢ F x * D r x p = 0 -/ simp [dr,a])
  have e:∫x,F x*D r x p = -∫x,D F x p*r x :=
    integral_mul_fderiv_eq_neg_fderiv_mul_of_integrable a b (h.w this) (fun x _=>s.differentiable (by simp) x) (fun x _=>sr.differentiable (by simp) x)
  have i := (a.fun_add b).const_mul (11/2)
  --> i : Integrable (fun x => 11 / 2 * (D F x p * r x + F x * D r x p)) volume
  refine (integral_mono (h.w (by fun_prop)) ((h.k c p).fun_add i) fun x=>?_).trans ?_
  --> x : X
  --> ⊢ (11 * D F x p - 121 * F x ^ 2) / 2 * ‖f x‖ ^ 2 ≤ kk A f x p + 11 / 2 * (D F x p * r x + F x * D r x p)
  · simp only [dr];simp only [r,kk,ns];simp [Complex.inner]
    --> ⊢ (11 * D F x p - 121 * F x ^ 2) / 2 * ((f x).re ^ 2 + (f x).im ^ 2) ≤ (((D f x p).re + -(A x p * (f x).im)) ^ 2 + ((D f x p).im + A x p * (f x).re) ^ 2) / 2 + 11 / 2 * (D F x p * ((f x).re ^ 2 + (f x).im ^ 2) + F x * (2 * ((D f x p).re * (f x).re + (D f x p).im * (f x).im)))
    nlinarith [sq_nonneg ((D f x p).re-A x p*(f x).im+11*F x*(f x).re),sq_nonneg ((D f x p).im+A x p*(f x).re+11*F x*(f x).im)]
  --> ⊢ ∫ (x : X), kk A f x p + 11 / 2 * (D F x p * r x + F x * D r x p) ≤ ∫ (x : X), kk A f x p
  · rw [integral_add (h.k c p) i,integral_const_mul,integral_add a b,e];/-> ⊢ (∫ (a : X), kk A f a p) + 11 / 2 * ((∫ (a : X), D F a p * r a) + -∫ (x : X), D F x p * r x) ≤ ∫ (x : X), kk A f x p -/ simp
def nn (f:X→ ℂ) := ∫x,‖f x‖^2
lemma St.hyd {f A} (h:St f) (c:Continuous A) (i) (u:X→ Space) (s:Sm u)
    (hu:∀x k (t:ℝ) l,u (x+t•bv (i,k)) l=u x l+if k=l then t else 0) :
    Integrable (fun x=>1/‖u x‖*‖f x‖^2) ∧ ∫x,1/‖u x‖*‖f x‖^2 ≤ (∑k,∫x,kk A f x (i,k))/11+5.5*nn f := by
  have cu:=s.continuous
  --> cu : Continuous u
  have I (e:ℝ) (he:0<e) : Integrable fun x=>‖u x‖/(‖u x‖^2+e)*‖f x‖^2 := h.w (cu.norm.div (by fun_prop) (fun x=>by positivity))
  have B (e:ℝ) (he:0<e) : ∫x,‖u x‖/(‖u x‖^2+e)*‖f x‖^2 ≤ (∑k,∫x,kk A f x (i,k))/11+5.5*nn f := by
    let r := fun x=>√(‖u x‖^2+e)
    have rp (x):0<r x := by positivity
    have r2 (x):r x^2=‖u x‖^2+e := Real.sq_sqrt (by positivity)
    let F := fun k x=>u x k/r x
    have sF (k):Sm (F k) := (contDiff_euclidean.1 s k).div (((s.norm_sq ℝ).add contDiff_const).sqrt fun x=>by positivity) fun x=>(rp x).ne'
    have d (k x):D (F k) x (i,k)=(1-F k x^2)/r x := by
      have a (l):HasDerivAt (fun t:ℝ=>u (x+t•bv (i,k)) l) (if k=l then 1 else 0) 0 := by
        simp only [hu];split_ifs
        --> h✝ : k = l  ⊢ HasDerivAt (fun t => (u x).ofLp l + t) 1 0
        exacts [(hasDerivAt_id _).const_add _,hasDerivAt_const _ _]
      have b:HasDerivAt (fun t:ℝ=>‖u (x+t•bv (i,k))‖^2) (2*u x k) 0 := by
        simp only [EuclideanSpace.real_norm_sq_eq]
        --> ⊢ HasDerivAt (fun t => ∑ x_1, (u (x + t • bv (i, k))).ofLp x_1 ^ 2) (2 * (u x).ofLp k) 0
        exact (HasDerivAt.fun_sum fun l _=>(a l).fun_pow 2).congr_deriv (by simp)
      rw [De (sF k) ((a k).div ((b.add_const e).sqrt (by positivity)) (by positivity))]
      --> ⊢ ((if k = k then 1 else 0) * r (x + 0 • bv (i, k)) - (u (x + 0 • bv (i, k))).ofLp k * (2 * (u x).ofLp k / (2 * √(‖u (x + 0 • bv (i, k))‖ ^ 2 + e)))) / r (x + 0 • bv (i, k)) ^ 2 = (1 - F k x ^ 2) / r x
      simp [F,r];/-> ⊢ (√(‖u x‖ ^ 2 + e) - (u x).ofLp k * (2 * (u x).ofLp k / (2 * √(‖u x‖ ^ 2 + e)))) / √(‖u x‖ ^ 2 + e) ^ 2 = (1 - ((u x).ofLp k / √(‖u x‖ ^ 2 + e)) ^ 2) / √(‖u x‖ ^ 2 + e) -/ field_simp
    have j (k):Integrable fun x=>((11*D (F k) x (i,k)-121*F k x^2)/2)*‖f x‖^2 := by
      have a:=Dc (sF k);have b:=(sF k).continuous
      --> a : Continuous (D (F k));  b : Continuous (F k)
      generalize F k=G at a b
      --> G : X → (fun x => ℝ) k;  a : Continuous (D G);  b : Continuous G
      --> ⊢ Integrable (fun x => (11 * D G x (i, k) - 121 * G x ^ 2) / 2 * ‖f x‖ ^ 2) volume
      exact h.w (by fun_prop)
    have a:=Finset.sum_le_sum (s:=.univ) fun k _=>h.ibp c (i,k) (sF k)
    --> a : ∑ i_1, ∫ (x : X), (11 * D (F i_1) x (i, i_1) - 121 * F i_1 x ^ 2) / 2 * ‖f x‖ ^ 2 ≤ ∑ i_1, ∫ (x : X), kk A f x (i, i_1)
    rw [←integral_finset_sum _ fun k _=>j k] at a
    --> a : ∫ (a : X), ∑ i_1, (11 * D (F i_1) a (i, i_1) - 121 * F i_1 a ^ 2) / 2 * ‖f a‖ ^ 2 ≤ ∑ i_1, ∫ (x : X), kk A f x (i, i_1)
    have w:=h.w (continuous_const (y:=60.5))
    --> w : Integrable (fun x => 60.5 * ‖f x‖ ^ 2) volume
    have js:=integrable_finset_sum .univ fun k _=>j k
    --> js : Integrable (fun a => ∑ i_1, (11 * D (F i_1) a (i, i_1) - 121 * F i_1 a ^ 2) / 2 * ‖f a‖ ^ 2) volume
    have b:=integral_mono ((I e he).const_mul 11) (js.fun_add w) (fun x=>by
      --> x : X
      --> ⊢ 11 * (‖u x‖ / (‖u x‖ ^ 2 + e) * ‖f x‖ ^ 2) ≤ ∑ i_1, (11 * D (F i_1) x (i, i_1) - 121 * F i_1 x ^ 2) / 2 * ‖f x‖ ^ 2 + 60.5 * ‖f x‖ ^ 2
      simp only [←Finset.sum_mul,←add_mul,←mul_assoc,d]
      --> ⊢ 11 * (‖u x‖ / (‖u x‖ ^ 2 + e)) * ‖f x‖ ^ 2 ≤ (∑ i, (11 * ((1 - F i x ^ 2) / r x) - 121 * F i x ^ 2) / 2 + 60.5) * ‖f x‖ ^ 2
      gcongr ?_*_
      --> ⊢ 11 * (‖u x‖ / (‖u x‖ ^ 2 + e)) ≤ ∑ i, (11 * ((1 - F i x ^ 2) / r x) - 121 * F i x ^ 2) / 2 + 60.5
      have p:=rp x
      --> p : 0 < r x
      have q:∑k,F k x^2≤1 := by
        simp only [F,div_pow,←Finset.sum_div,←EuclideanSpace.real_norm_sq_eq]
        --> ⊢ ‖u x‖ ^ 2 / r x ^ 2 ≤ 1
        rw [div_le_one (by positivity),r2];/-> ⊢ ‖u x‖ ^ 2 ≤ ‖u x‖ ^ 2 + e -/ linarith
      have t:‖u x‖≤r x := Real.le_sqrt_of_sq_le (by linarith)
      have v:‖u x‖/(‖u x‖^2+e)≤1/r x := by rw [←r2,div_le_div_iff₀ (by positivity) p];/-> ⊢ ‖u x‖ * r x ≤ 1 * r x ^ 2 -/ nlinarith
      have z:=div_le_div_of_nonneg_right q p.le
      --> z : (∑ k, F k x ^ 2) / r x ≤ 1 / r x
      simp only [Fin.sum_univ_three] at q z ⊢
      --> q : F 0 x ^ 2 + F 1 x ^ 2 + F 2 x ^ 2 ≤ 1;  z : (F 0 x ^ 2 + F 1 x ^ 2 + F 2 x ^ 2) / r x ≤ 1 / r x
      --> ⊢ 11 * (‖u x‖ / (‖u x‖ ^ 2 + e)) ≤ (11 * ((1 - F 0 x ^ 2) / r x) - 121 * F 0 x ^ 2) / 2 + (11 * ((1 - F 1 x ^ 2) / r x) - 121 * F 1 x ^ 2) / 2 + (11 * ((1 - F 2 x ^ 2) / r x) - 121 * F 2 x ^ 2) / 2 + 60.5
      linear_combination 11*v+5.5*z+60.5*q)
    --> b : ∫ (x : X), 11 * (‖u x‖ / (‖u x‖ ^ 2 + e) * ‖f x‖ ^ 2) ≤ ∫ (x : X), ∑ i_1, (11 * D (F i_1) x (i, i_1) - 121 * F i_1 x ^ 2) / 2 * ‖f x‖ ^ 2 + 60.5 * ‖f x‖ ^ 2
    rw [integral_add js w,integral_const_mul,integral_const_mul] at b
    --> b : 11 * ∫ (a : X), ‖u a‖ / (‖u a‖ ^ 2 + e) * ‖f a‖ ^ 2 ≤ (∫ (a : X), ∑ i_1, (11 * D (F i_1) a (i, i_1) - 121 * F i_1 a ^ 2) / 2 * ‖f a‖ ^ 2) + 60.5 * ∫ (a : X), ‖f a‖ ^ 2
    unfold nn;/-> ⊢ … ≤ … + 5.5 * ∫ (x : X), ‖f x‖ ^ 2 -/ linarith
  let g := fun (n:ℕ) x=>‖u x‖/(‖u x‖^2+1/(n+1))*‖f x‖^2
  have gi (n):Integrable (g n) := I _ (by positivity)
  have gb (n:ℕ) := B (1/(n+1)) (by positivity)
  --> gb : ∀ (n : ℕ), ∫ (x : X), ‖u x‖ / (‖u x‖ ^ 2 + 1 / (↑n + 1)) * ‖f x‖ ^ 2 ≤ (∑ k, ∫ (x : X), kk A f x (i, k)) / 11 + 5.5 * nn f
  have t (x):Filter.Tendsto (g · x) .atTop (nhds (1/‖u x‖*‖f x‖^2)) := by
    by_cases z:‖u x‖=0
    --> z : ‖u x‖ = 0
    · simp [g,z]
    --> z : ¬‖u x‖ = 0
    rw [show 1/‖u x‖=‖u x‖/(‖u x‖^2+0) by rw [add_zero];/-> ⊢ 1 / ‖u x‖ = ‖u x‖ / ‖u x‖ ^ 2 -/ field_simp]
    --> ⊢ Filter.Tendsto (fun x_1 => g x_1 x) Filter.atTop (nhds (‖u x‖ / (‖u x‖ ^ 2 + 0) * ‖f x‖ ^ 2))
    exact (tendsto_const_nhds.div (tendsto_one_div_add_atTop_nhds_zero_nat.const_add _) (by positivity)).mul_const _
  have m (x):Monotone (g · x) := by intro a b h;dsimp only [g];/-> a b : ℕ;  h : a ≤ b  ⊢ ‖u x‖ / (‖u x‖ ^ 2 + 1 / (↑a + 1)) * ‖f x‖ ^ 2 ≤ ‖u x‖ / (‖u x‖ ^ 2 + 1 / (↑b + 1)) * ‖f x‖ ^ 2 -/ gcongr
  have ii:Integrable (fun x=>1/‖u x‖*‖f x‖^2) := by
    refine ⟨aestronglyMeasurable_of_tendsto_ae _ (fun n=>(gi n).1) (.of_forall t),?_⟩
    --> ⊢ HasFiniteIntegral (fun x => 1 / ‖u x‖ * ‖f x‖ ^ 2) volume
    rw [hasFiniteIntegral_iff_ofReal (.of_forall fun x=>by positivity)]
    --> ⊢ ∫⁻ (a : X), ENNReal.ofReal (1 / ‖u a‖ * ‖f a‖ ^ 2) < ⊤
    have l:=lintegral_tendsto_of_tendsto_of_monotone (fun n=>(gi n).aemeasurable.ennreal_ofReal) (.of_forall fun x a b h=>ENNReal.ofReal_le_ofReal (m x h)) (.of_forall fun x=>ENNReal.tendsto_ofReal (t x))
    --> l : Filter.Tendsto (fun n => ∫⁻ (x : X), ENNReal.ofReal (g n x)) Filter.atTop (nhds (∫⁻ (x : X), ENNReal.ofReal (1 / ‖u x‖ * ‖f x‖ ^ 2)))
    exact (le_of_tendsto' l fun n=>(ofReal_integral_eq_lintegral_ofReal (gi n) (.of_forall fun x=>by dsimp [g];positivity)).ge.trans (ENNReal.ofReal_le_ofReal (gb n))).trans_lt ENNReal.ofReal_lt_top
  exact ⟨ii,le_of_tendsto' (integral_tendsto_of_tendsto_of_monotone gi ii (.of_forall m) (.of_forall t)) gb⟩
def V := (molecule 10 5 nuclei).potential
def Vn := nuclearRepulsion nuclei
def Ve (x:X) := ∑i,∑j∈Finset.Iio i,1/‖x i-x j‖
def Va (x:X) := ∑i,(nuclei.map fun n=>n.1/‖x i-n.2‖).sum
lemma Veq (x) : V x=Ve x-Va x+Vn := by simp only [V,molecule,coulomb,Ve,Va,Vn,Finset.sum_sub_distrib]
lemma St.ve {f} (h:St f) : Integrable fun x=>Ve x*‖f x‖^2 := by
  simp only [Ve,Finset.sum_mul]
  --> ⊢ Integrable (fun x => ∑ x_1, ∑ i < x_1, 1 / ‖x x_1 - x i‖ * ‖f x‖ ^ 2) volume
  refine integrable_finset_sum _ fun i _=>integrable_finset_sum _ fun j hj=>(h.hyd (A:=0) continuous_const i (fun x=>x i-x j) (by fun_prop) ?_).1
  --> i : Fin 10;  x✝ : i ∈ Finset.univ;  j : Fin 10;  hj : j ∈ Finset.Iio i
  --> ⊢ ∀ (x : X) (k : Fin 3) (t : ℝ) (l : Fin 3), ((x + t • bv (i, k)) i - (x + t • bv (i, k)) j).ofLp l = (x i - x j).ofLp l + if k = l then t else 0
  intro x k t l;simp [bva,(Finset.mem_Iio.1 hj).ne'];/-> x : X;  k : Fin 3;  t : ℝ;  l : Fin 3  ⊢ ((x i).ofLp l + if k = l then t else 0) - (x j).ofLp l = (x i).ofLp l - (x j).ofLp l + if k = l then t else 0 -/ ring
def K (A f x) := ∑p,kk A f x p
lemma St.ki {f A} (h:St f) (c:Continuous A) : Integrable (K A f) := integrable_finset_sum _ fun p _=>h.k c p
lemma St.va {f A} (h:St f) (c:Continuous A) : Integrable (fun x=>Va x*‖f x‖^2) ∧ ∫x,Va x*‖f x‖^2≤(∫x,K A f x)+605*nn f := by
  have a (i) (r:Space) := h.hyd c i (fun x=>x i-r) (by fun_prop) (by intro x k t l;simp [bva];/-> i : Fin 10;  r : Space;  x : X;  k : Fin 3;  t : ℝ;  l : Fin 3  ⊢ ((x i).ofLp l + if k = l then t else 0) - r.ofLp l = (x i).ofLp l - r.ofLp l + if k = l then t else 0 -/ ring)
  --> a : ∀ (i : Fin 10) (r : Space), Integrable (fun x => 1 / ‖x i - r‖ * ‖f x‖ ^ 2) volume ∧ ∫ (x : X), 1 / ‖x i - r‖ * ‖f x‖ ^ 2 ≤ (∑ k, ∫ (x : X), kk A f x (i, k)) / 11 + 5.5 * nn f
  let Z:Fin 4→ ℝ := ![4,5,1,1]
  let R:Fin 4→ Space := ![!₂[-1.996,0,0],!₂[1.699,0,0],!₂[-4.46,0,0],!₂[3.947,0,0]]
  have e (x):Va x*‖f x‖^2=∑p:Fin 10×Fin 4,Z p.2*(1/‖x p.1-R p.2‖*‖f x‖^2) := by
    rw [Va,Finset.sum_mul,Fintype.sum_prod_type];congr 1;ext i
    --> i : Fin 10
    --> ⊢ (List.map (fun n => n.1 / ‖x i - n.2‖) nuclei).sum * ‖f x‖ ^ 2 = ∑ y, Z (i, y).2 * (1 / ‖x (i, y).1 - R (i, y).2‖ * ‖f x‖ ^ 2)
    simp [nuclei,Fin.sum_univ_four,Z,R];/-> ⊢ (4 / ‖x i - !₂[-1.996, 0, 0]‖ + (5 / ‖x i - !₂[1.699, 0, 0]‖ + (‖x i - !₂[-4.46, 0, 0]‖⁻¹ + ‖x i - !₂[3.947, 0, 0]‖⁻¹))) * ‖f x‖ ^ 2 = 4 * (‖x i - !₂[-1.996, 0, 0]‖⁻¹ * ‖f x‖ ^ 2) + 5 * (‖x i - !₂[1.699, 0, 0]‖⁻¹ * ‖f x‖ ^ 2) + ‖x i - !₂[-4.46, 0, 0]‖⁻¹ * ‖f x‖ ^ 2 + ‖x i - !₂[3.947, 0, 0]‖⁻¹ * ‖f x‖ ^ 2 -/ ring
  have j (p:Fin 10×Fin 4) (_:p∈Finset.univ) := (a p.1 (R p.2)).1.const_mul (Z p.2)
  --> j : ∀ p ∈ Finset.univ, Integrable (fun x => Z p.2 * (1 / ‖x p.1 - R p.2‖ * ‖f x‖ ^ 2)) volume
  simp only [e,K];refine ⟨integrable_finset_sum _ j,?_⟩
  --> ⊢ ∫ (x : X), ∑ p, Z p.2 * (1 / ‖x p.1 - R p.2‖ * ‖f x‖ ^ 2) ≤ (∫ (x : X), ∑ p, kk A f x p) + 605 * nn f
  rw [integral_finset_sum _ j,integral_finset_sum _ fun p _=>h.k c p]
  --> ⊢ ∑ i, ∫ (a : X), Z i.2 * (1 / ‖a i.1 - R i.2‖ * ‖f a‖ ^ 2) ≤ (∑ i, ∫ (a : X), kk A f a i) + 605 * nn f
  simp only [integral_const_mul,Fintype.sum_prod_type]
  --> ⊢ ∑ x, ∑ x_1, Z x_1 * ∫ (a : X), 1 / ‖a x - R x_1‖ * ‖f a‖ ^ 2 ≤ (∑ x, ∑ y, ∫ (a : X), kk A f a (x, y)) + 605 * nn f
  refine (Finset.sum_le_sum (g:=fun i=>(∑k,∫x,kk A f x (i,k))+60.5*nn f) fun i _=>?_).trans (by simp [Finset.sum_add_distrib];/-> ⊢ 10 * (60.5 * nn f) ≤ 605 * nn f -/ linarith)
  --> i : Fin 10;  x✝ : i ∈ Finset.univ
  --> ⊢ ∑ x, Z x * ∫ (a : X), 1 / ‖a i - R x‖ * ‖f a‖ ^ 2 ≤ (∑ k, ∫ (x : X), kk A f x (i, k)) + 60.5 * nn f
  rw [Fin.sum_univ_four,show Z 0=4 from rfl,show Z 1=5 from rfl,show Z 2=1 from rfl,show Z 3=1 from rfl]
  --> ⊢ (((4 * ∫ (a : X), 1 / ‖a i - R 0‖ * ‖f a‖ ^ 2) + 5 * ∫ (a : X), 1 / ‖a i - R 1‖ * ‖f a‖ ^ 2) + 1 * ∫ (a : X), 1 / ‖a i - R 2‖ * ‖f a‖ ^ 2) + 1 * ∫ (a : X), 1 / ‖a i - R 3‖ * ‖f a‖ ^ 2 ≤ …
  linarith [(a i (R 0)).2,(a i (R 1)).2,(a i (R 2)).2,(a i (R 3)).2]
def en (A f x) := K A f x+V x*‖f x‖^2
lemma St.e {f A} (h:St f) (c:Continuous A) : Integrable (en A f) := by
  unfold en;simp only [Veq,add_mul,sub_mul]
  --> ⊢ Integrable (fun x => K A f x + (Ve x * ‖f x‖ ^ 2 - Va x * ‖f x‖ ^ 2 + Vn * ‖f x‖ ^ 2)) volume
  exact (h.ki c).add ((h.ve.sub (h.va c).1).add (h.w continuous_const))
lemma St.low {f A} (h:St f) (c:Continuous A) : (Vn-605)*nn f≤∫x,en A f x := by
  have w:=h.w (continuous_const (y:=Vn))
  --> w : Integrable (fun x => Vn * ‖f x‖ ^ 2) volume
  have a:=integral_mono ((h.ki c).fun_add w) ((h.e c).fun_add (h.va c).1) fun x=>by
    --> x : X  ⊢ K A f x + Vn * ‖f x‖ ^ 2 ≤ en A f x + Va x * ‖f x‖ ^ 2
    have:0≤Ve x*‖f x‖^2 := by unfold Ve;/-> ⊢ 0 ≤ (∑ i, ∑ j < i, 1 / ‖x i - x j‖) * ‖f x‖ ^ 2 -/ positivity
    simp only [en,Veq];/-> ⊢ K A f x + Vn * ‖f x‖ ^ 2 ≤ K A f x + (Ve x - Va x + Vn) * ‖f x‖ ^ 2 + Va x * ‖f x‖ ^ 2 -/ linarith
  --> a : ∫ (x : X), K A f x + Vn * ‖f x‖ ^ 2 ≤ ∫ (x : X), en A f x + Va x * ‖f x‖ ^ 2
  rw [integral_add (h.ki c) w,integral_add (h.e c) (h.va c).1,integral_const_mul,←nn] at a
  --> a : (∫ (a : X), K A f a) + Vn * nn f ≤ (∫ (a : X), en A f a) + ∫ (a : X), Va a * ‖f a‖ ^ 2
  linarith [(h.va c).2]
def Good (A) (W:X→ ℝ) := ∀f,St f→ 0≤∫x,en A f x+W x*‖f x‖^2
def Tr (a:X→ J→ ℝ) (w:X→ ℝ) := Continuous a ∧ Continuous w ∧ ∀A W,Continuous A→ Continuous W→ Good A W→ Good (A+a) (W+w)
lemma Tr.add {a b v w} (h:Tr a v) (k:Tr b w) : Tr (a+b) (v+w) :=
  ⟨h.1.add k.1,h.2.1.add k.2.1,fun A W c d g=>by
    --> ⊢ Good (A + (a + b)) (W + (v + w))
    rw [←add_assoc,←add_assoc];/-> ⊢ Good (A + a + b) (W + v + w) -/ exact k.2.2 _ _ (c.add h.1) (d.add h.2.1) (h.2.2 _ _ c d g)⟩
lemma trsum {T:Type} (s:Finset T) {a:T→ X→ J→ ℝ} {w:T→ X→ ℝ} (h:∀i,Tr (a i) (w i)) : Tr (∑i∈s,a i) (∑i∈s,w i) := by
  classical
  induction s using Finset.induction with
  --> ⊢ Tr (∑ i ∈ ∅, a i) (∑ i ∈ ∅, w i)
  | empty => exact ⟨continuous_const,continuous_const,by simp⟩
  --> i : T;  n : i ∉ s;  k : Tr (∑ i ∈ s, a i) (∑ i ∈ s, w i)
  --> ⊢ Tr (∑ i ∈ insert i s, a i) (∑ i ∈ insert i s, w i)
  | insert i s n k => rw [Finset.sum_insert n,Finset.sum_insert n];/-> ⊢ Tr (a i + ∑ x ∈ s, a x) (w i + ∑ x ∈ s, w x) -/ exact (h i).add k
lemma St.mul {f g:X→ ℂ} (h:St f) (s:Sm g) (y:Sy g) : St fun x=>g x*f x :=
  ⟨s.mul h.s,h.c.mul_left,fun i j n e x=>by simp [y i j e,h.a i j n e]⟩
lemma step {t b:X→ ℝ} (st:Sm t) (sb:Sm b) (yt:Sy t) (yb:Sy b) :
    Tr (fun x p=>Real.sin (t x)^2*D b x p) (fun x=>∑p,(D t x p^2+Real.sin (t x)^2*(1-Real.sin (t x)^2)*D b x p^2)/2) := by
  have:=Dc st;have:=Dc sb;have:=st.continuous
  --> this✝¹ : Continuous (D t);  this✝ : Continuous (D b);  this : Continuous t
  refine ⟨by fun_prop,by fun_prop,fun A W c d g f h=>?_⟩
  --> A : X → J → ℝ;  W : X → ℝ;  c : Continuous A;  d : Continuous W;  g : Good A W;  f : X → ℂ;  h : St f
  --> ⊢ 0 ≤ ∫ (x : X), en (A + fun x p => Real.sin (t x) ^ 2 * D b x p) f x + (W + …) x * ‖f x‖ ^ 2
  have h1:=h.mul (g:=fun x=>(Real.cos (t x):ℝ)) (smR.comp st.cos) (fun i j e x=>by simp only [yt i j e])
  --> h1 : St fun x => ↑(Real.cos (t x)) * f x
  have h2:=(h.mul (g:=fun x=>(Real.sin (t x):ℝ)) (smR.comp st.sin) (fun i j e x=>by simp only [yt i j e])).mul (g:=fun x=>Complex.exp (b x*Complex.I)) ((smR.comp sb).mul contDiff_const).cexp (fun i j e x=>by simp only [yb i j e])
  --> h2 : St fun x => Complex.exp (↑(b x) * Complex.I) * (↑(Real.sin (t x)) * f x)
  have q:=add_nonneg (g _ h1) (g _ h2)
  --> q : 0 ≤ (∫ (x : X), en A (fun x => ↑(Real.cos (t x)) * f x) x + W x * ‖↑(Real.cos (t x)) * f x‖ ^ 2) + ∫ (x : X), en A (fun x => Complex.exp (↑(b x) * Complex.I) * (↑(Real.sin (t x)) * f x)) x + W x * ‖Complex.exp (↑(b x) * Complex.I) * (↑(Real.sin (t x)) * f x)‖ ^ 2
  rw [←integral_add ((h1.e c).fun_add (h1.w d)) ((h2.e c).fun_add (h2.w d))] at q
  --> q : 0 ≤ ∫ (a : X), en A (fun x => ↑(Real.cos (t x)) * f x) a + W a * ‖↑(Real.cos (t a)) * f a‖ ^ 2 + (en A … a + W a * ‖Complex.exp (↑(b a) * Complex.I) * (↑(Real.sin (t a)) * f a)‖ ^ 2)
  refine q.trans_eq (integral_congr_ae (.of_forall fun x=>?_))
  --> x : X
  --> ⊢ (fun a => en A (fun x => ↑(Real.cos (t x)) * f x) a + W a * ‖↑(Real.cos (t a)) * f a‖ ^ 2 + (en A (fun x => Complex.exp (↑(b x) * Complex.I) * (↑(Real.sin (t x)) * f x)) a + W a * ‖Complex.exp (↑(b a) * Complex.I) * (↑(Real.sin (t a)) * f a)‖ ^ 2)) x = (fun x => …) x
  have e (p):kk A (fun x=>(Real.cos (t x):ℝ)*f x) x p+kk A (fun x=>Complex.exp (b x*Complex.I)*((Real.sin (t x):ℝ)*f x)) x p=kk (A+fun x p=>Real.sin (t x)^2*D b x p) f x p+(D t x p^2+Real.sin (t x)^2*(1-Real.sin (t x)^2)*D b x p^2)/2*‖f x‖^2 := by
    unfold kk
    --> ⊢ ‖D (fun x => ↑(Real.cos (t x)) * f x) x p + Complex.I * ↑(A x p) * (fun x => ↑(Real.cos (t x)) * f x) x‖ ^ 2 / 2 + ‖D … x p + Complex.I * ↑(A x p) * (fun x => Complex.exp (↑(b x) * Complex.I) * (↑(Real.sin (t x)) * f x)) x‖ ^ 2 / 2 = ‖D f x p + Complex.I * ↑(… x p) * f x‖ ^ 2 / 2 + …
    rw [De h1.s ((Dh st x p).cos.ofReal_comp.fun_mul (Dh h.s x p)),De h2.s (((Dh sb x p).ofReal_comp.mul_const Complex.I).cexp.fun_mul ((Dh st x p).sin.ofReal_comp.fun_mul (Dh h.s x p)))]
    --> ⊢ ‖↑(-Real.sin (t (x + 0 • bv p)) * D t x p) * f (x + 0 • bv p) + ↑(Real.cos (t (x + 0 • bv p))) * D f x p + …‖ ^ 2 / 2 + ‖Complex.exp (↑(b (x + 0 • bv p)) * Complex.I) * (↑(D b x p) * Complex.I) * (↑(Real.sin (t (x + 0 • bv p))) * f (x + 0 • bv p)) + Complex.exp (↑(b (x + 0 • bv p)) * Complex.I) * (↑(Real.cos (t (x + 0 • bv p)) * D t x p) * f (x + 0 • bv p) + ↑(Real.sin (t (x + 0 • bv p))) * D f x p) + …‖ ^ 2 / 2 = …
    simp only [zero_smul,add_zero,Pi.add_apply]
    rw [show ∀z a b c d:ℂ,Complex.exp z*a*b+Complex.exp z*c+d*(Complex.exp z*b)=Complex.exp z*(a*b+c+d*b) by intros;ring,norm_mul,Complex.norm_exp_ofReal_mul_I,one_mul]
    --> ⊢ ‖↑(-Real.sin (t x) * D t x p) * f x + ↑(Real.cos (t x)) * D f x p + Complex.I * ↑(A x p) * (↑(Real.cos (t x)) * f x)‖ ^ 2 / 2 + ‖↑(D b x p) * Complex.I * (↑(Real.sin (t x)) * f x) + (↑(Real.cos (t x) * D t x p) * f x + ↑(Real.sin (t x)) * D f x p) + Complex.I * ↑(A x p) * (↑(Real.sin (t x)) * f x)‖ ^ 2 / 2 = ‖D f x p + Complex.I * ↑(A x p + Real.sin (t x) ^ 2 * D b x p) * f x‖ ^ 2 / 2 + …
    have z:=Real.cos_sq' (t x)
    --> z : Real.cos (t x) ^ 2 = 1 - Real.sin (t x) ^ 2
    generalize Real.cos (t x)=C at z ⊢
    --> C : ℝ;  z : C ^ 2 = 1 - Real.sin (t x) ^ 2
    --> ⊢ ‖↑(-Real.sin (t x) * D t x p) * f x + ↑C * D f x p + Complex.I * ↑(A x p) * (↑C * f x)‖ ^ 2 / 2 + ‖… + (↑(C * D t x p) * f x + ↑(Real.sin (t x)) * D f x p) + …‖ ^ 2 / 2 = …
    simp only [ns,Complex.add_re,Complex.add_im,Complex.mul_re,Complex.mul_im,Complex.ofReal_re,Complex.ofReal_im,Complex.I_re,Complex.I_im]
    ring_nf;rw [z];ring
  have e:=Finset.sum_congr (s₁:=.univ) rfl fun p _=>e p
  --> e : ∑ p, (… + …) = ∑ p, (… + …)
  simp only [Finset.sum_add_distrib,←Finset.sum_mul] at e
  --> e : ∑ x_1, kk A (fun x => ↑(Real.cos (t x)) * f x) x x_1 + ∑ x_1, kk A … x x_1 = ∑ x_1, kk … f x x_1 + (∑ i, (D t x i ^ 2 + … * D b x i ^ 2) / 2) * ‖f x‖ ^ 2
  simp only [en,K,norm_mul,Complex.norm_exp_ofReal_mul_I,mul_pow,Complex.norm_real,Real.norm_eq_abs,sq_abs,Real.cos_sq',Pi.add_apply]
  --> ⊢ ∑ p, kk A (fun x => ↑(Real.cos (t x)) * f x) x p + V x * ((1 - Real.sin (t x) ^ 2) * ‖f x‖ ^ 2) + W x * ((1 - Real.sin (t x) ^ 2) * ‖f x‖ ^ 2) + (∑ p, kk A … x p + V x * (1 ^ 2 * (Real.sin (t x) ^ 2 * ‖f x‖ ^ 2)) + W x * (1 ^ 2 * (Real.sin (t x) ^ 2 * ‖f x‖ ^ 2))) = ∑ p, kk … f x p + V x * ‖f x‖ ^ 2 + (W x + …) * ‖f x‖ ^ 2
  linear_combination e
open Convolution in
lemma moll {E:Type} [NormedAddCommGroup E] [NormedSpace ℝ E] [FiniteDimensional ℝ E] {f:E→ ℝ} (c:Continuous f) {d:ℝ} (hd:0<d) :
    ∃g:E→ ℝ,Sm g ∧ (∀x a C,(∀z,‖z‖<d→ |f (x-z)-a|≤C)→ |g x-a|≤C) ∧ ∀x y C,(∀z,‖z‖<d→ |f (x-z)-f (y-z)|≤C)→ |g x-g y|≤C := by
  borelize E
  --> this✝¹ : MeasurableSpace E;  this✝ : BorelSpace E
  let μ:Measure E := Measure.addHaar
  let b:ContDiffBump (0:E) := ⟨d/2,d,by positivity,by linarith⟩
  have i (x):Integrable (fun z=>b.normed μ z*f (x-z)) μ := (b.continuous_normed.mul (by fun_prop)).integrable_of_hasCompactSupport b.hasCompactSupport_normed.mul_right
  have k (u:E→ ℝ) (C) (h:∀z,‖z‖<d→ |u z|≤C):|∫z,b.normed μ z*u z ∂μ|≤C := by
    refine (norm_integral_le_of_norm_le (f:=fun z=>b.normed μ z*u z) ((b.integrable_normed (μ:=μ)).mul_const C) (.of_forall fun z=>?_)).trans (by rw [integral_mul_const,b.integral_normed,one_mul])
    --> z : E  ⊢ ‖b.normed μ z * u z‖ ≤ b.normed μ z * C
    by_cases e:b.normed μ z=0
    --> e : b.normed μ z = 0
    · simp [e]
    --> e : ¬b.normed μ z = 0
    have m:z∈Function.support (b.normed μ) := e
    rw [b.support_normed_eq] at m
    --> m : z ∈ Metric.ball 0 b.rOut
    rw [norm_mul,Real.norm_of_nonneg (b.nonneg_normed z)]
    --> ⊢ b.normed μ z * ‖u z‖ ≤ b.normed μ z * C
    exact mul_le_mul_of_nonneg_left (h z (by simpa using m)) (b.nonneg_normed z)
  refine ⟨fun x=>∫z,b.normed μ z*f (x-z) ∂μ,b.hasCompactSupport_normed.contDiff_convolution_left (ContinuousLinearMap.lsmul ℝ ℝ) b.contDiff_normed (c.locallyIntegrable (μ:=μ)),fun x a C h=>?_,fun x y C h=>?_⟩
  --> x : E;  a C : ℝ;  h : ∀ (z : E), ‖z‖ < d → |f (x - z) - a| ≤ C
  --> ⊢ |(fun x => ∫ (z : E), b.normed μ z * f (x - z) ∂μ) x - a| ≤ C
  · simpa only [mul_sub,integral_sub (i x) (b.integrable_normed.mul_const a),integral_mul_const,b.integral_normed,one_mul] using k _ C h
  --> x y : E;  C : ℝ;  h : ∀ (z : E), ‖z‖ < d → |f (x - z) - f (y - z)| ≤ C
  --> ⊢ |(fun x => ∫ (z : E), b.normed μ z * f (x - z) ∂μ) x - (fun x => ∫ (z : E), b.normed μ z * f (x - z) ∂μ) y| ≤ C
  · simpa only [mul_sub,integral_sub (i x) (i y)] using k _ C h
def sqn (v:X) := ∑p:J,v p.1 p.2^2
lemma smooth {f:X→ ℝ} (y:Sy f) {G:ℝ} (hG:0<G) (l:∀x z,(f x-f z)^2≤G*sqn (x-z)) {e:ℝ} (he:0<e) :
    ∃g:X→ ℝ,Sm g ∧ Sy g ∧ (∀x,|g x-f x|≤e) ∧ ∀x,∑p,D g x p^2≤G := by
  have L (x z):=Real.abs_le_sqrt (l x z)
  --> L : ∀ (x z : X), |f x - f z| ≤ √(G * sqn (x - z))
  have ct:Continuous fun v=>√(G*sqn v) := by unfold sqn;/-> ⊢ Continuous fun v => √(G * ∑ p, (v p.1).ofLp p.2 ^ 2) -/ fun_prop
  have sm (e:ℝ) (he:0<e):∃d>0,∀v:X,‖v‖<d→ √(G*sqn v)<e := by
    simpa [show sqn 0=0 by simp [sqn],abs_of_nonneg (Real.sqrt_nonneg _)] using Metric.continuous_iff.1 ct 0 e he
  have c:Continuous f := Metric.continuous_iff.2 fun x e he=>by
    --> he✝ : 0 < e✝;  x : X;  he : e > 0  ⊢ ∃ δ > 0, ∀ (a : X), dist a x < δ → dist (f a) (f x) < e
    obtain ⟨d,p,h⟩:=sm e he
    --> d : ℝ;  p : d > 0;  h : ∀ (v : X), ‖v‖ < d → √(G * sqn v) < e
    exact ⟨d,p,fun z k=>(L z x).trans_lt (h _ (by rwa [←dist_eq_norm]))⟩
  obtain ⟨d,p,h⟩:=sm e he
  --> d : ℝ;  p : d > 0;  h : ∀ (v : X), ‖v‖ < d → √(G * sqn v) < e
  obtain ⟨g,s,a,b⟩:=moll c p
  --> g : X → ℝ;  s : ContDiff ℝ (↑⊤) g
  --> a : ∀ (x : X) (a C : ℝ), (∀ (z : X), ‖z‖ < d → |f (x - z) - a| ≤ C) → |g x - a| ≤ C
  --> b : ∀ (x y : X) (C : ℝ), (∀ (z : X), ‖z‖ < d → |f (x - z) - f (y - z)| ≤ C) → |g x - g y| ≤ C
  obtain ⟨H,hm,hy⟩:∃H:Subgroup (Equiv.Perm (Fin 10)),(∀i j:Fin 10,(i.val<5↔j.val<5)→ Equiv.swap i j∈H) ∧ ∀σ∈H,∀x:X,f (x∘σ)=f x :=
    ⟨{carrier:={σ|∀x:X,f (x∘σ)=f x},one_mem':=fun _=>rfl,mul_mem':=fun {a b} h k x=>(k (x∘a)).trans (h x),inv_mem':=fun {a} h x=>by simpa [Function.comp_def] using (h (x∘⇑a⁻¹)).symm},y,fun _ h=>h⟩
  obtain ⟨_⟩:=nonempty_fintype H
  --> val✝ : Fintype ↥H
  have cp:(0:ℝ)<Fintype.card H := by exact_mod_cast Fintype.card_pos
  have av (u v:H→ ℝ) (C) (h:∀i,|u i-v i|≤C):|(∑i,u i)/Fintype.card H-(∑i,v i)/Fintype.card H|≤C := by
    rw [←sub_div,←Finset.sum_sub_distrib,abs_div,abs_of_pos cp,div_le_iff₀' cp]
    --> ⊢ |∑ x, (u x - v x)| ≤ ↑(Fintype.card ↥H) * C
    exact (Finset.abs_sum_le_sum_abs _ _).trans ((Finset.sum_le_sum fun i _=>h i).trans (by simp))
  let u:=fun x:X=>(∑σ:H,g (x∘σ.1))/Fintype.card H
  have su:Sm u := (ContDiff.sum fun σ _=>s.comp (by unfold Function.comp;fun_prop)).div_const _
  have lu (x z):|u x-u z|≤√(G*sqn (x-z)) := av _ _ _ fun σ=>b _ _ _ fun v _=>(L _ _).trans_eq (by
    --> x z : X;  σ : ↥H;  v : X;  x✝ : ‖v‖ < d
    --> ⊢ √(G * sqn (x ∘ ⇑↑σ - v - (z ∘ ⇑↑σ - v))) = √(G * sqn (x - z))
    rw [sub_sub_sub_cancel_right];congr 2;simp only [sqn,Fintype.sum_prod_type]
    --> ⊢ ∑ x_1, ∑ x_2, ((x ∘ ⇑↑σ - z ∘ ⇑↑σ) x_1).ofLp x_2 ^ 2 = ∑ x_1, ∑ x_2, ((x - z) x_1).ofLp x_2 ^ 2
    exact Equiv.sum_comp σ.1 fun i=>∑k,(x-z) i k^2)
  refine ⟨u,su,fun i j k x=>?_,fun x=>?_,fun x=>?_⟩
  --> i j : Fin 10;  k : ↑i < 5 ↔ ↑j < 5;  x : Fin 10 → Space  ⊢ u (x ∘ ⇑(Equiv.swap i j)) = u x
  · exact congrArg (·/(Fintype.card H:ℝ)) (Equiv.sum_comp (Equiv.mulLeft (⟨_,hm i j k⟩:H)) fun σ:H=>g (x∘σ.1))
  --> x : X  ⊢ |u x - f x| ≤ e
  · have:=av (fun σ=>g (x∘σ.1)) (fun _=>f x) e fun σ=>a _ _ _ fun z k=>by
      --> σ : ↥H;  z : X;  k : ‖z‖ < d  ⊢ |f (x ∘ ⇑↑σ - z) - f x| ≤ e
      rw [←hy _ σ.2 x];/-> ⊢ |f (x ∘ ⇑↑σ - z) - f (x ∘ ⇑↑σ)| ≤ e -/ exact (L _ _).trans (h _ (by simpa using k)).le
    --> this : |(∑ i, g (x ∘ ⇑↑i)) / ↑(Fintype.card ↥H) - (∑ i, f x) / ↑(Fintype.card ↥H)| ≤ e
    simpa [u] using this
  --> x : X  ⊢ ∑ p, D u x p ^ 2 ≤ G
  · let v:X:=∑p,D u x p•bv p
    have vp (p:J):v p.1 p.2=D u x p := by simp [v,Finset.sum_apply,bva]
    set S:=∑p,D u x p^2
    --> ⊢ S ≤ G
    have sp:0≤S := by positivity
    have dv:HasDerivAt (fun t:ℝ=>u (x+t•v)) (fderiv ℝ u x v) 0 := (su.differentiable (by simp) x).hasFDerivAt.hasLineDerivAt v
    rw [show fderiv ℝ u x v=S by simp [v,S,D,sq]] at dv
    --> dv : HasDerivAt (fun t => u (x + t • v)) S 0
    have q:=dv.le_of_lip' (Real.sqrt_nonneg (G*S)) (.of_forall fun t=>(lu _ _).trans_eq (by
      --> t : ℝ  ⊢ √(G * sqn (x + t • v - (x + 0 • v))) = √(G * S) * ‖t - 0‖
      have:sqn (t•v)=S*t^2 := by simp [sqn,vp,mul_pow,←Finset.mul_sum];/-> ⊢ t ^ 2 * ∑ i, D u x i ^ 2 = S * t ^ 2 -/ ring
      simp only [zero_smul,add_zero,add_sub_cancel_left,this,←mul_assoc]
      --> ⊢ √(G * S * t ^ 2) = √(G * S) * ‖t - 0‖
      rw [Real.sqrt_mul (by positivity),Real.sqrt_sq_eq_abs];/-> ⊢ √(G * S) * |t| = √(G * S) * ‖t - 0‖ -/ simp))
    --> q : ‖S‖ ≤ √(G * S)
    rw [Real.norm_of_nonneg sp,Real.le_sqrt sp (by positivity)] at q
    --> q : S ^ 2 ≤ G * S
    nlinarith
structure Pr (d e C:ℝ) (t:ℝ→ ℝ) : Prop where
  dp : 1≤ d
  ep : 0≤ e
  cp : 0≤ C
  s : Sm t
  l : ∀u≤ 0.00002,t u=0
  r : ∀u≥0.99998,t u=Real.pi/2
  a : ∀u,0≤ u→ u≤ 1→ |Real.sin (t u)^2-u|≤ e
  c : ∀u,0≤ u→ u≤ 1→ deriv t u^2/d^2+0.6*(0.017*d)^2*(Real.sin (t u)^2*(1-Real.sin (t u)^2))≤ C
def cost (d:ℝ) (t:ℝ→ ℝ) (u) := deriv t u^2/d^2+0.6*(0.017*d)^2*(Real.sin (t u)^2*(1-Real.sin (t u)^2))
lemma Pr.sums {d e C t} (h:Pr d e C t) (M:ℕ) (u:ℝ) : (∑n∈Finset.range M,cost d t (u-n))≤ C ∧ (0≤ u→ u≤ M→ |(∑n∈Finset.range M,Real.sin (t (u-n))^2)-u|≤ e) := by
  have l (u:ℝ) (k:u≤ 0):cost d t u=0 := by
    have:t=ᶠ[nhds u] fun _=>0 := (eventually_le_nhds (show u<0.00002 by linarith)).mono h.l
    --> this : t =ᶠ[nhds u] fun x => 0
    simp [cost,this.deriv_eq,this.eq_of_nhds]
  have r (u:ℝ) (k:1≤ u):cost d t u=0 := by
    have:t=ᶠ[nhds u] fun _=>Real.pi/2 := (eventually_ge_nhds (show 0.99998<u by linarith)).mono h.r
    --> this : t =ᶠ[nhds u] fun x => Real.pi / 2
    simp [cost,this.deriv_eq,this.eq_of_nhds]
  induction M generalizing u with
  --> ⊢ ∑ n ∈ Finset.range 0, cost d t (u - ↑n) ≤ C ∧ (0 ≤ u → u ≤ ↑0 → |∑ n ∈ Finset.range 0, Real.sin (t (u - ↑n)) ^ 2 - u| ≤ e)
  | zero => exact ⟨by simpa using h.cp,fun a b=>by simp at b;/-> a : 0 ≤ u;  b : u ≤ 0  ⊢ |∑ n ∈ Finset.range 0, Real.sin (t (u - ↑n)) ^ 2 - u| ≤ e -/ simpa [le_antisymm b a] using h.ep⟩
  | succ M ih =>
    --> ih : ∀ (u : ℝ), ∑ n ∈ Finset.range M, cost d t (u - ↑n) ≤ C ∧ (0 ≤ u → u ≤ ↑M → |∑ n ∈ Finset.range M, Real.sin (t (u - ↑n)) ^ 2 - u| ≤ e)
    --> ⊢ ∑ n ∈ Finset.range (M + 1), cost d t (u - ↑n) ≤ C ∧ (0 ≤ u → u ≤ ↑(M + 1) → |∑ n ∈ Finset.range (M + 1), Real.sin (t (u - ↑n)) ^ 2 - u| ≤ e)
    simp only [Finset.sum_range_succ',Nat.cast_succ,Nat.cast_zero,sub_zero,show ∀n:ℝ,u-(n+1)=u-1-n by intro n;/-> n : ℝ -/ ring]
    --> ⊢ ∑ x ∈ Finset.range M, cost d t (u - 1 - ↑x) + cost d t u ≤ C ∧ (0 ≤ u → u ≤ ↑M + 1 → |∑ x ∈ Finset.range M, Real.sin (t (u - 1 - ↑x)) ^ 2 + Real.sin (t u) ^ 2 - u| ≤ e)
    rcases le_total u 1 with k|k
    --> k : u ≤ 1
    · have z (n:ℕ):u-1-n≤ 0 := by linarith [n.cast_nonneg (α:=ℝ)]
      simp only [fun n=>l _ (z n),fun n=>h.l _ ((z n).trans (by norm_num))]
      --> ⊢ ∑ x ∈ Finset.range M, 0 + cost d t u ≤ C ∧ (0 ≤ u → u ≤ ↑M + 1 → |∑ x ∈ Finset.range M, Real.sin 0 ^ 2 + Real.sin (t u) ^ 2 - u| ≤ e)
      refine ⟨?_,fun a _=>by simpa using h.a u a k⟩
      --> ⊢ ∑ x ∈ Finset.range M, 0 + cost d t u ≤ C
      simp
      --> ⊢ cost d t u ≤ C
      rcases le_total u 0 with a|a
      --> a : u ≤ 0
      exacts [(l u a).trans_le h.cp,h.c u a k]
    --> k : 1 ≤ u
    · rw [r u k,h.r u (by linarith),add_zero]
      --> ⊢ … ≤ C ∧ (0 ≤ u → u ≤ ↑M + 1 → |… + Real.sin (Real.pi / 2) ^ 2 - u| ≤ e)
      refine ⟨(ih _).1,fun a b=>le_of_eq_of_le ?_ ((ih (u-1)).2 (by linarith) (by linarith))⟩
      --> a : 0 ≤ u;  b : u ≤ ↑M + 1  ⊢ … = |∑ n ∈ Finset.range M, Real.sin (t (u - 1 - ↑n)) ^ 2 - (u - 1)|
      congr 1;simp;/-> ⊢ ∑ x ∈ Finset.range M, Real.sin (t (u - 1 - ↑x)) ^ 2 + 1 - u = ∑ n ∈ Finset.range M, Real.sin (t (u - 1 - ↑n)) ^ 2 - (u - 1) -/ ring
lemma ladder {d e C t} (h:Pr d e C t) {B:ℝ} (hB:B^2=0.017^2) {S:Set X} (cS:IsCompact S) {f b:X→ ℝ} {q:ℝ} (hq:0<q) (yf:Sy f) (lf:∀x z,(f x-f z)^2≤ 2*q*sqn (x-z)) (pf:∀x∈S,0≤ f x) (sb:Sm b) (yb:Sy b) (v:X→ J→ ℝ) (hv:∀x,∑p,v x p^2≤ 1.2*q) (db:∀x,0.00001<f x→ D b x=v x) :
    ∃a w,Tr a w ∧ ∀x∈S,w x≤ q*C ∧ ∃r,|r|≤ d*(e+0.000001) ∧ ∀p,a x p=B*(f x+r)*v x p := by
  obtain ⟨g,sg,yg,ag,dg⟩:=smooth yf (by positivity) lf (e:=0.000001) (by norm_num)
  --> g : X → ℝ;  sg : ContDiff ℝ (↑⊤) g;  yg : Sy g;  ag : ∀ (x : X), |g x - f x| ≤ 1e-6
  --> dg : ∀ (x : X), ∑ p, D g x p ^ 2 ≤ 2 * q
  have d1:=h.dp
  --> d1 : 1 ≤ d
  have dp:0<d := by linarith
  obtain ⟨R,hR⟩:=cS.bddAbove_image (sg.continuous.div_const d).continuousOn
  --> R : ℝ;  hR : R ∈ upperBounds ((fun x => g x / d) '' S)
  obtain ⟨M,hM⟩:=exists_nat_ge R
  --> M : ℕ;  hM : R ≤ ↑M
  have s1 (n:ℕ):Sm fun x=>t (g x/d-n) := h.s.comp ((sg.div_const d).sub contDiff_const)
  have s2:Sm fun x=>B*d*b x := by fun_prop
  refine ⟨_,_,trsum (Finset.range M) fun n=>step (s1 n) s2 (fun i j k x=>by simp only [yg i j k]) (fun i j k x=>by simp only [yb i j k]),fun x hx=>?_⟩
  --> x : X;  hx : x ∈ S
  --> ⊢ (∑ i ∈ Finset.range M, fun x => ∑ p, (D (fun x => t (g x / d - ↑i)) x p ^ 2 + Real.sin (t (g x / d - ↑i)) ^ 2 * (1 - Real.sin (t (g x / d - ↑i)) ^ 2) * D (fun x => B * d * b x) x p ^ 2) / 2) x ≤ q * C ∧ ∃ r, |r| ≤ d * (e + 1e-6) ∧ ∀ (p : J), (∑ i ∈ Finset.range M, fun x p => Real.sin (t (g x / d - ↑i)) ^ 2 * D (fun x => B * d * b x) x p) x p = B * (f x + r) * v x p
  have e1 (n:ℕ) (p):D (fun x=>t (g x/d-n)) x p=deriv t (g x/d-n)/d*D g x p := by
    have:=(h.s.differentiable (by simp) _).hasDerivAt.comp 0 (((Dh sg x p).div_const d).sub_const (n:ℝ))
    --> this : HasDerivAt (t ∘ fun x_1 => g (x + x_1 • bv p) / d - ↑n) (deriv t (g (x + 0 • bv p) / d - ↑n) * (D g x p / d)) 0
    rw [De (s1 n) this];simp;/-> ⊢ deriv t (g x / d - ↑n) * (D g x p / d) = deriv t (g x / d - ↑n) / d * D g x p -/ ring
  have e2 (p):=De s2 ((Dh sb x p).const_mul (B*d))
  --> e2 : ∀ (p : J), D (fun x => B * d * b x) x p = B * d * D b x p
  have ax:=abs_le.1 (ag x)
  --> ax : -1e-6 ≤ g x - f x ∧ g x - f x ≤ 1e-6
  have alt (n:ℕ):t (g x/d-n)=0 ∨ D b x=v x := by
    by_cases k:0.00001<f x
    --> k : 1e-5 < f x
    · exact .inr (db x k)
    --> k : ¬1e-5 < f x
    have:g x/d≤ 0.00002 := by rw [div_le_iff₀ dp];/-> ⊢ g x ≤ 2e-5 * d -/ linarith
    exact .inl (h.l _ (by linarith [n.cast_nonneg (α:=ℝ)]))
  simp only [Finset.sum_apply,e1,e2]
  --> ⊢ ∑ x_1 ∈ Finset.range M, ∑ x_2, ((deriv t (g x / d - ↑x_1) / d * D g x x_2) ^ 2 + Real.sin (t (g x / d - ↑x_1)) ^ 2 * (1 - Real.sin (t (g x / d - ↑x_1)) ^ 2) * (B * d * D b x x_2) ^ 2) / 2 ≤ q * C ∧ ∃ r, |r| ≤ d * (e + 1e-6) ∧ ∀ (p : J), ∑ c ∈ Finset.range M, Real.sin (t (g x / d - ↑c)) ^ 2 * (B * d * D b x p) = B * (f x + r) * v x p
  refine ⟨le_trans ?_ (mul_le_mul_of_nonneg_left (h.sums M (g x/d)).1 hq.le),d*(∑n∈Finset.range M,Real.sin (t (g x/d-n))^2)-f x,?_,fun p=>?_⟩
  --> ⊢ … ≤ q * ∑ n ∈ Finset.range M, cost d t (g x / d - ↑n)
  · rw [Finset.mul_sum];refine Finset.sum_le_sum fun n _=>?_
    --> n : ℕ;  x✝ : n ∈ Finset.range M
    --> ⊢ ∑ x_1, ((deriv t (g x / d - ↑n) / d * D g x x_1) ^ 2 + Real.sin (t (g x / d - ↑n)) ^ 2 * (1 - Real.sin (t (g x / d - ↑n)) ^ 2) * (B * d * D b x x_1) ^ 2) / 2 ≤ q * cost d t (g x / d - ↑n)
    simp only [←Finset.sum_div,Finset.sum_add_distrib,mul_pow,←Finset.mul_sum,hB,cost]
    --> ⊢ ((deriv t (g x / d - ↑n) / d) ^ 2 * ∑ i, D g x i ^ 2 + … * (17e-3 ^ 2 * d ^ 2 * ∑ i, D b x i ^ 2)) / 2 ≤ q * (deriv t (g x / d - ↑n) ^ 2 / d ^ 2 + 0.6 * (17e-3 ^ 2 * d ^ 2) * (Real.sin (t (g x / d - ↑n)) ^ 2 * (1 - Real.sin (t (g x / d - ↑n)) ^ 2)))
    have a:=mul_le_mul_of_nonneg_left (dg x) (sq_nonneg (deriv t (g x/d-n)/d))
    --> a : (deriv t (g x / d - ↑n) / d) ^ 2 * ∑ p, D g x p ^ 2 ≤ (deriv t (g x / d - ↑n) / d) ^ 2 * (2 * q)
    rcases alt n with k|k
    --> k : t (g x / d - ↑n) = 0
    · rw [k,Real.sin_zero];/-> ⊢ (… + 0 ^ 2 * (1 - 0 ^ 2) * …) / 2 ≤ q * (deriv t (g x / d - ↑n) ^ 2 / d ^ 2 + 0.6 * (17e-3 ^ 2 * d ^ 2) * (0 ^ 2 * (1 - 0 ^ 2))) -/ linear_combination a/2
    --> k : D b x = v x
    · have b:=mul_le_mul_of_nonneg_left (hv x) (sq_nonneg (0.017*d*Real.sin (t (g x/d-n))*Real.cos (t (g x/d-n))))
      --> sb : ContDiff ℝ (↑⊤) b✝;  yb : Sy b✝;  db : ∀ (x : X), 1e-5 < f x → D b✝ x = v x
      --> s2 : ContDiff ℝ ↑⊤ fun x => B * d * b✝ x
      --> e2 : ∀ (p : J), D (fun x => B * d * b✝ x) x p = B * d * D b✝ x p
      --> alt : ∀ (n : ℕ), t (g x / d - ↑n) = 0 ∨ D b✝ x = v x;  k : D b✝ x = v x
      --> b : (17e-3 * d * Real.sin (t (g x / d - ↑n)) * Real.cos (t (g x / d - ↑n))) ^ 2 * ∑ p, v x p ^ 2 ≤ (17e-3 * d * Real.sin (t (g x / d - ↑n)) * Real.cos (t (g x / d - ↑n))) ^ 2 * (1.2 * q)
      --> ⊢ (… + … * (17e-3 ^ 2 * d ^ 2 * ∑ i, D b✝ x i ^ 2)) / 2 ≤ …
      rw [k,←Real.cos_sq'];/-> ⊢ (… + Real.sin (t (g x / d - ↑n)) ^ 2 * Real.cos (t (g x / d - ↑n)) ^ 2 * (17e-3 ^ 2 * d ^ 2 * ∑ i, v x i ^ 2)) / 2 ≤ q * (deriv t (g x / d - ↑n) ^ 2 / d ^ 2 + 0.6 * (17e-3 ^ 2 * d ^ 2) * (Real.sin (t (g x / d - ↑n)) ^ 2 * Real.cos (t (g x / d - ↑n)) ^ 2)) -/ linear_combination a/2+b/2
  --> ⊢ |d * ∑ n ∈ Finset.range M, Real.sin (t (g x / d - ↑n)) ^ 2 - f x| ≤ d * (e + 1e-6)
  · rcases le_total 0 (g x/d) with k|k
    --> k : 0 ≤ g x / d
    · have a:=abs_le.1 ((h.sums M _).2 k ((hR ⟨x,hx,rfl⟩).trans hM))
      --> a : -e ≤ ∑ n ∈ Finset.range M, Real.sin (t (g x / d - ↑n)) ^ 2 - g x / d ∧ ∑ n ∈ Finset.range M, Real.sin (t (g x / d - ↑n)) ^ 2 - g x / d ≤ e
      have:d*(g x/d)=g x := by field_simp
      rw [abs_le];/-> ⊢ -(d * (e + 1e-6)) ≤ … ∧ d * ∑ n ∈ Finset.range M, Real.sin (t (g x / d - ↑n)) ^ 2 - f x ≤ d * (e + 1e-6) -/ constructor <;> nlinarith [a.1,a.2]
    --> k : g x / d ≤ 0
    · have z (n:ℕ):=h.l (g x/d-n) (by linarith [n.cast_nonneg (α:=ℝ)])
      --> z : ∀ (n : ℕ), t (g x / d - ↑n) = 0
      rw [div_le_iff₀ dp] at k
      --> k : g x ≤ 0 * d
      simp [z,abs_of_nonneg (pf x hx)];/-> ⊢ f x ≤ d * (e + 1e-6) -/ nlinarith [h.ep]
  --> p : J  ⊢ … = B * (f x + (d * ∑ n ∈ Finset.range M, Real.sin (t (g x / d - ↑n)) ^ 2 - f x)) * v x p
  · rw [add_sub_cancel];simp only [Finset.mul_sum,Finset.sum_mul]
    --> ⊢ … = ∑ i ∈ Finset.range M, B * (d * Real.sin (t (g x / d - ↑i)) ^ 2) * v x p
    refine Finset.sum_congr rfl fun n _=>?_
    --> n : ℕ;  x✝ : n ∈ Finset.range M
    --> ⊢ Real.sin (t (g x / d - ↑n)) ^ 2 * (B * d * D b x p) = B * (d * Real.sin (t (g x / d - ↑n)) ^ 2) * v x p
    rcases alt n with k|k
    --> k : t (g x / d - ↑n) = 0
    · simp [k]
    --> k : D b x = v x
    · rw [k];/-> ⊢ Real.sin (t (g x / d - ↑n)) ^ 2 * (B * d * v x p) = B * (d * Real.sin (t (g x / d - ↑n)) ^ 2) * v x p -/ ring
def io (s:Fin 2) (i:Fin 5) : Fin 10 := ⟨5*s+i,by omega⟩
lemma ioi (s t i j) : io s i=io t j ↔ s=t ∧ i=j := by revert s t i j;/-> ⊢ ∀ (s t : Fin 2) (i j : Fin 5), io s i = io t j ↔ s = t ∧ i = j -/ decide
lemma ios : ∀s (i j:Fin 10),(i.val<5↔j.val<5)→ ∃a b,∀k,Equiv.swap i j (io s k)=io s (Equiv.swap a b k) := by decide +kernel
lemma sio (f:Fin 10→ ℝ) : ∑i,f i=∑s,∑i,f (io s i) := by simp [Fin.sum_univ_succ,io,add_assoc]
def so (s) (x:X) := Tuple.sort fun i=>x (io s i) 1
def os (s k) (x:X) := x (io s (so s x k)) 1
lemma osm (s x) : Monotone (os s · x) := Tuple.monotone_sort fun i=>x (io s i) 1
lemma osy (s k) : Sy (os s k) := by
  intro i j h x
  --> i j : Fin 10;  h : ↑i < 5 ↔ ↑j < 5;  x : Fin 10 → Space  ⊢ os s k (x ∘ ⇑(Equiv.swap i j)) = os s k x
  obtain ⟨a,b,e⟩:=ios s i j h
  --> a b : Fin 5;  e : ∀ (k : Fin 5), (Equiv.swap i j) (io s k) = io s ((Equiv.swap a b) k)
  simp only [os,so,Function.comp,e]
  --> ⊢ (x (io s ((Equiv.swap a b) ((Tuple.sort fun i => (x (io s ((Equiv.swap a b) i))).ofLp 1) k)))).ofLp 1 = (x (io s ((Tuple.sort fun i => (x (io s i)).ofLp 1) k))).ofLp 1
  exact congrFun (Tuple.comp_perm_comp_sort_eq_comp_sort (f:=fun i=>x (io s i) 1) (σ:=Equiv.swap a b)) k
lemma osl (s x z) : ∑k,(os s k x-os s k z)^2≤ sqn (x-z) := by
  have a:∑k,(x (io s k) 1-z (io s k) 1)^2≤ sqn (x-z) := by
    rw [sqn,Fintype.sum_prod_type,sio]
    --> ⊢ … ≤ ∑ s, ∑ i, ∑ y, ((x - z) (io s i, y).1).ofLp (io s i, y).2 ^ 2
    refine le_trans ?_ (Finset.single_le_sum (fun _ _=>by positivity) (Finset.mem_univ s))
    --> ⊢ ∑ k, ((x (io s k)).ofLp 1 - (z (io s k)).ofLp 1) ^ 2 ≤ ∑ i, ∑ y, ((x - z) (io s i, y).1).ofLp (io s i, y).2 ^ 2
    exact Finset.sum_le_sum fun i _=>Finset.single_le_sum (f:=fun k=>(x-z) (io s i) k^2) (fun _ _=>sq_nonneg _) (Finset.mem_univ 1)
  have b:=((osm s x).monovary (osm s z)).sum_mul_comp_perm_le_sum_mul (σ:=(so s x).trans (so s z).symm)
  --> b : ∑ i, os s i x * os s ((Equiv.trans (so s x) (Equiv.symm (so s z))) i) z ≤ ∑ i, os s i x * os s i z
  rw [←Equiv.sum_comp (so s x)] at a
  --> a : ∑ i, ((x (io s ((so s x) i))).ofLp 1 - (z (io s ((so s x) i))).ofLp 1) ^ 2 ≤ sqn (x - z)
  have c (x):=Equiv.sum_comp (so s x) fun k=>z (io s k) 1^2
  --> c : ∀ (x : X), ∑ i, (z (io s ((so s x) i))).ofLp 1 ^ 2 = ∑ i, (z (io s i)).ofLp 1 ^ 2
  simp only [os,Equiv.trans_apply,Equiv.apply_symm_apply,Fin.sum_univ_five] at *
  --> a : ((x (io s ((so s x) 0))).ofLp 1 - (z (io s ((so s x) 0))).ofLp 1) ^ 2 + ((x (io s ((so s x) 1))).ofLp 1 - (z (io s ((so s x) 1))).ofLp 1) ^ 2 + ((x (io s ((so s x) 2))).ofLp 1 - (z (io s ((so s x) 2))).ofLp 1) ^ 2 + ((x (io s ((so s x) 3))).ofLp 1 - (z (io s ((so s x) 3))).ofLp 1) ^ 2 + ((x (io s ((so s x) 4))).ofLp 1 - (z (io s ((so s x) 4))).ofLp 1) ^ 2 ≤ sqn (x - z)
  --> c : ∀ (x : X), (z (io s ((so s x) 0))).ofLp 1 ^ 2 + (z (io s ((so s x) 1))).ofLp 1 ^ 2 + (z (io s ((so s x) 2))).ofLp 1 ^ 2 + (z (io s ((so s x) 3))).ofLp 1 ^ 2 + (z (io s ((so s x) 4))).ofLp 1 ^ 2 = (z (io s 0)).ofLp 1 ^ 2 + (z (io s 1)).ofLp 1 ^ 2 + (z (io s 2)).ofLp 1 ^ 2 + (z (io s 3)).ofLp 1 ^ 2 + (z (io s 4)).ofLp 1 ^ 2
  --> ⊢ ((x (io s ((so s x) 0))).ofLp 1 - (z (io s ((so s z) 0))).ofLp 1) ^ 2 + ((x (io s ((so s x) 1))).ofLp 1 - (z (io s ((so s z) 1))).ofLp 1) ^ 2 + ((x (io s ((so s x) 2))).ofLp 1 - (z (io s ((so s z) 2))).ofLp 1) ^ 2 + ((x (io s ((so s x) 3))).ofLp 1 - (z (io s ((so s z) 3))).ofLp 1) ^ 2 + ((x (io s ((so s x) 4))).ofLp 1 - (z (io s ((so s z) 4))).ofLp 1) ^ 2 ≤ sqn (x - z)
  linarith [c x,c z]
def vec (s) (σ:Equiv.Perm (Fin 5)) (c:Fin 5→ ℝ) (p:J) := ∑i,c i*bv p (io s (σ i)) 0
lemma vdot (s σ c) (u:J→ ℝ) : ∑p,vec s σ c p*u p=∑i,c i*u (io s (σ i),0) := by
  simp only [vec,Finset.sum_mul];rw [Finset.sum_comm];/-> ⊢ ∑ y, ∑ x, c y * (bv x (io s (σ y))).ofLp 0 * u x = ∑ i, c i * u (io s (σ i), 0) -/ simp [bva]
lemma vsq (s σ c) : ∑p,vec s σ c p^2=∑i,c i^2 := by
  simp only [sq,vdot];/-> ⊢ ∑ i, c i * vec s σ c (io s (σ i), 0) = ∑ x, c x * c x -/ simp [vec,bva,ioi]
def cf (k:Fin 4) (i:Fin 5) : ℝ := (if k.val < i.val then 1 else 0)-(4-k.val)/5
section
variable {d e C B:ℝ} {t:ℝ→ ℝ} (h:Pr d e C t) (hB:B^2=0.017^2) {S:Set X} (cS:IsCompact S)
include h hB cS
lemma gap (s) (k:Fin 4) : ∃a w,Tr a w ∧ ∀x∈S,w x≤ 1*C ∧ ∃r,|r|≤ d*(e+0.000001) ∧ ∀p,a x p=B*(os s k.succ x-os s k.castSucc x+r)*vec s (so s x) (cf k) p := by
  obtain ⟨m,sm,ym,am,-⟩:=smooth (osy s k.castSucc) one_pos (fun x z=>by
    --> x z : X  ⊢ (os s k.castSucc x - os s k.castSucc z) ^ 2 ≤ 1 * sqn (x - z)
    rw [one_mul];exact (Finset.single_le_sum (f:=fun k=>(os s k x-os s k z)^2) (fun _ _=>sq_nonneg _) (Finset.mem_univ _)).trans (osl s x z)) (e:=0.000001) (by norm_num)
  --> m : X → ℝ;  sm : ContDiff ℝ (↑⊤) m;  ym : Sy m;  am : ∀ (x : X), |m x - os s k.castSucc x| ≤ 1e-6
  let b:=fun x:X=>∑i,(Real.smoothTransition (1000000*(x (io s i) 1-m x)-2)-(4-k.val)/5)*x (io s i) 0
  have sb:Sm b := ContDiff.sum fun i _=>((Real.smoothTransition.contDiff.comp (by fun_prop)).sub contDiff_const).mul (by fun_prop)
  refine ladder h hB cS (f:=fun x=>os s k.succ x-os s k.castSucc x) one_pos (fun i j e x=>by simp only [osy _ _ i j e]) (fun x z=>?_) (fun x _=>sub_nonneg.2 (osm s x k.castSucc_le_succ)) sb (fun i j e x=>?_) _ (fun x=>?_) (fun x hx=>?_)
  --> x z : X
  --> ⊢ (os s k.succ x - os s k.castSucc x - (os s k.succ z - os s k.castSucc z)) ^ 2 ≤ 2 * 1 * sqn (x - z)
  · have:=(Finset.add_le_sum (f:=fun k=>(os s k x-os s k z)^2) (fun _ _=>sq_nonneg _) (Finset.mem_univ k.succ) (Finset.mem_univ k.castSucc) (by simp [Fin.ext_iff])).trans (osl s x z)
    --> this : (os s k.succ x - os s k.succ z) ^ 2 + (os s k.castSucc x - os s k.castSucc z) ^ 2 ≤ sqn (x - z)
    linarith [sq_nonneg (os s k.succ x-os s k.succ z+os s k.castSucc x-os s k.castSucc z)]
  --> h : Pr d e✝ C t;  i j : Fin 10;  e : ↑i < 5 ↔ ↑j < 5;  x : Fin 10 → Space
  --> ⊢ b (x ∘ ⇑(Equiv.swap i j)) = b x
  · obtain ⟨u,v,z⟩:=ios s i j e
    --> u v : Fin 5;  z : ∀ (k : Fin 5), (Equiv.swap i j) (io s k) = io s ((Equiv.swap u v) k)
    simp only [b,ym i j e];simp only [Function.comp,z]
    --> ⊢ ∑ x_1, ((1000000 * ((x (io s ((Equiv.swap u v) x_1))).ofLp 1 - m x) - 2).smoothTransition - (4 - ↑↑k) / 5) * (x (io s ((Equiv.swap u v) x_1))).ofLp 0 = ∑ x_1, ((1000000 * ((x (io s x_1)).ofLp 1 - m x) - 2).smoothTransition - (4 - ↑↑k) / 5) * (x (io s x_1)).ofLp 0
    exact Fintype.sum_equiv (Equiv.swap u v) _ _ fun _=>rfl
  --> x : X  ⊢ ∑ p, vec s (so s x) (cf k) p ^ 2 ≤ 1.2 * 1
  · rw [vsq];/-> ⊢ ∑ i, cf k i ^ 2 ≤ 1.2 * 1 -/ fin_cases k <;> norm_num [Fin.sum_univ_succ,cf]
  --> x : X;  hx : 1e-5 < os s k.succ x - os s k.castSucc x  ⊢ D b x = vec s (so s x) (cf k)
  · ext p
    --> p : J  ⊢ D b x p = vec s (so s x) (cf k) p
    have ev (i):∀ᶠ z:X in nhds x,Real.smoothTransition (1000000*(z (io s (so s x i)) 1-m z)-2)=if k.val < i.val then 1 else 0 := by
      have:=sm.continuous
      --> this : Continuous m
      have c:Continuous fun z:X=>1000000*(z (io s (so s x i)) 1-m z)-2 := by fun_prop
      have a:=abs_le.1 (am x)
      --> a : -1e-6 ≤ m x - os s k.castSucc x ∧ m x - os s k.castSucc x ≤ 1e-6
      split_ifs with l
      --> l : ↑k < ↑i
      --> ⊢ ∀ᶠ (z : X) in nhds x, (1000000 * ((z (io s ((so s x) i))).ofLp 1 - m z) - 2).smoothTransition = 1
      · have o:=osm s x (show k.succ≤ i from l)
        --> o : (fun x_1 => os s x_1 x) k.succ ≤ (fun x_1 => os s x_1 x) i
        simp only [os] at o a hx
        --> hx : 1e-5 < (x (io s ((so s x) k.succ))).ofLp 1 - (x (io s ((so s x) k.castSucc))).ofLp 1
        --> a : -1e-6 ≤ m x - (x (io s ((so s x) k.castSucc))).ofLp 1 ∧ m x - (x (io s ((so s x) k.castSucc))).ofLp 1 ≤ 1e-6
        --> o : (x (io s ((so s x) k.succ))).ofLp 1 ≤ (x (io s ((so s x) i))).ofLp 1
        exact ((c.tendsto x).eventually (eventually_ge_nhds (by linarith))).mono fun _=>Real.smoothTransition.one_of_one_le
      --> l : ¬↑k < ↑i
      --> ⊢ ∀ᶠ (z : X) in nhds x, (1000000 * ((z (io s ((so s x) i))).ofLp 1 - m z) - 2).smoothTransition = 0
      · have o:=osm s x (show i≤ k.castSucc from Nat.le_of_not_lt l)
        --> o : (fun x_1 => os s x_1 x) i ≤ (fun x_1 => os s x_1 x) k.castSucc
        simp only [os] at o a
        --> a : -1e-6 ≤ m x - (x (io s ((so s x) k.castSucc))).ofLp 1 ∧ m x - (x (io s ((so s x) k.castSucc))).ofLp 1 ≤ 1e-6
        --> o : (x (io s ((so s x) i))).ofLp 1 ≤ (x (io s ((so s x) k.castSucc))).ofLp 1
        exact ((c.tendsto x).eventually (eventually_le_nhds (by linarith))).mono fun _=>Real.smoothTransition.zero_of_nonpos
    have q:b=ᶠ[nhds x] fun z=>∑i,cf k i*z (io s (so s x i)) 0 := (Filter.eventually_all.2 ev).mono fun z hz=>by
      --> z : X
      --> hz : ∀ (i : Fin 5), (1000000 * ((z (io s ((so s x) i))).ofLp 1 - m z) - 2).smoothTransition = if ↑k < ↑i then 1 else 0
      --> ⊢ b z = (fun z => ∑ i, cf k i * (z (io s ((so s x) i))).ofLp 0) z
      simp only [b];rw [←Equiv.sum_comp (so s x)];/-> ⊢ ∑ i, ((1000000 * ((z (io s ((so s x) i))).ofLp 1 - m z) - 2).smoothTransition - (4 - ↑↑k) / 5) * (z (io s ((so s x) i))).ofLp 0 = ∑ x_1, cf k x_1 * (z (io s ((so s x) x_1))).ofLp 0 -/ simp only [hz,cf]
    rw [D,q.fderiv_eq]
    --> ⊢ (fderiv ℝ (fun z => ∑ i, cf k i * (z (io s ((so s x) i))).ofLp 0) x) (bv p) = vec s (so s x) (cf k) p
    refine De (by fun_prop) (HasDerivAt.fun_sum fun i _=>?_)
    --> i : Fin 5;  x✝ : i ∈ Finset.univ
    --> ⊢ HasDerivAt (fun t => cf k i * ((x + t • bv p) (io s ((so s x) i))).ofLp 0) (cf k i * (bv p (io s ((so s x) i))).ofLp 0) 0
    exact ((hasDerivAt_mul_const (bv p (io s (so s x i)) 0)).const_add (x (io s (so s x i)) 0)).const_mul _
lemma com (s) : ∃a w,Tr a w ∧ ∀x∈S,w x≤ 2/3*C ∧ ∃r,|r|≤ d*(e+0.000001) ∧ ∀p,a x p=B*((∑k,os s k x)/2+r)*vec s (so s x) (fun _=>0.4) p := by
  have eq (x):∑k,os s k x=∑k,x (io s k) 1 := Fintype.sum_equiv (so s x) _ _ fun _=>rfl
  obtain ⟨R,hR⟩:=cS.bddBelow_image (f:=fun x=>(∑k,os s k x)/2) (Continuous.continuousOn (by simp only [eq];/-> ⊢ Continuous fun x => (∑ x_1, (x (io s x_1)).ofLp 1) / 2 -/ fun_prop))
  --> R : ℝ;  hR : R ∈ lowerBounds ((fun x => (∑ k, os s k x) / 2) '' S)
  let b:=fun x:X=>∑i,0.4*x (io s i) 0
  have sb:Sm b := by fun_prop
  have yb:Sy b := fun i j e x=>by
    --> h : Pr d e✝ C t;  i j : Fin 10;  e : ↑i < 5 ↔ ↑j < 5;  x : Fin 10 → Space
    --> ⊢ b (x ∘ ⇑(Equiv.swap i j)) = b x
    obtain ⟨u,v,z⟩:=ios s i j e
    --> u v : Fin 5;  z : ∀ (k : Fin 5), (Equiv.swap i j) (io s k) = io s ((Equiv.swap u v) k)
    simp only [b,Function.comp,z]
    --> ⊢ ∑ x_1, 0.4 * (x (io s ((Equiv.swap u v) x_1))).ofLp 0 = ∑ x_1, 0.4 * (x (io s x_1)).ofLp 0
    exact Fintype.sum_equiv (Equiv.swap u v) _ _ fun _=>rfl
  have db (x):D b x=vec s (so s x) (fun _=>0.4) := by
    ext p;rw [vec,Equiv.sum_comp (so s x) fun i=>0.4*bv p (io s i) 0]
    --> p : J  ⊢ D b x p = ∑ i, 0.4 * (bv p (io s i)).ofLp 0
    refine De sb (HasDerivAt.fun_sum fun i _=>?_)
    --> i : Fin 5;  x✝ : i ∈ Finset.univ
    --> ⊢ HasDerivAt (fun t => 0.4 * ((x + t • bv p) (io s i)).ofLp 0) (0.4 * (bv p (io s i)).ofLp 0) 0
    exact ((hasDerivAt_mul_const (bv p (io s i) 0)).const_add (x (io s i) 0)).const_mul _
  --> db : ∀ (x : X), D b x = vec s (so s x) fun x => 0.4
  obtain ⟨a,w,T,H⟩:=ladder h hB cS (f:=fun x=>(∑k,os s k x)/2-R) (q:=2/3) (by norm_num) (fun i j e x=>by simp only [osy _ _ i j e]) (fun x z=>by
    --> x z : X  ⊢ ((∑ k, os s k x) / 2 - R - ((∑ k, os s k z) / 2 - R)) ^ 2 ≤ 2 * (2 / 3) * sqn (x - z)
    have a:=sq_sum_le_card_mul_sum_sq (s:=.univ) (f:=fun k=>os s k x-os s k z)
    --> a : (∑ i, (os s i x - os s i z)) ^ 2 ≤ ↑Finset.univ.card * ∑ i, (os s i x - os s i z) ^ 2
    have:0≤ sqn (x-z) := by unfold sqn;/-> ⊢ 0 ≤ ∑ p, ((x - z) p.1).ofLp p.2 ^ 2 -/ positivity
    simp at a;linarith [osl s x z]) (fun x hx=>sub_nonneg.2 (hR ⟨x,hx,rfl⟩)) sb yb (D b) (fun x=>by rw [db,vsq];norm_num) (fun _ _=>rfl)
  --> a : X → J → ℝ;  w : X → ℝ;  T : Tr a w
  --> H : ∀ x ∈ S, w x ≤ 2 / 3 * C ∧ ∃ r, |r| ≤ d * (e + 1e-6) ∧ ∀ (p : J), a x p = B * ((∑ k, os s k x) / 2 - R + r) * D b x p
  have s2:Sm fun x=>B*R*b x := contDiff_const.mul sb
  refine ⟨_,_,T.add (step (t:=fun _=>Real.pi/2) contDiff_const s2 (fun _ _ _ _=>rfl) (fun i j e x=>by simp only [yb i j e])),fun x hx=>?_⟩
  --> x : X;  hx : x ∈ S
  --> ⊢ (w + fun x => ∑ p, (D (fun x => Real.pi / 2) x p ^ 2 + Real.sin (Real.pi / 2) ^ 2 * (1 - Real.sin (Real.pi / 2) ^ 2) * D (fun x => B * R * b x) x p ^ 2) / 2) x ≤ 2 / 3 * C ∧ ∃ r, |r| ≤ d * (e + 1e-6) ∧ ∀ (p : J), (a + fun x p => Real.sin (Real.pi / 2) ^ 2 * D (fun x => B * R * b x) x p) x p = …
  obtain ⟨c,r,l,z⟩:=H x hx
  --> c : w x ≤ 2 / 3 * C;  r : ℝ;  l : |r| ≤ d * (e + 1e-6)
  --> z : ∀ (p : J), a x p = B * ((∑ k, os s k x) / 2 - R + r) * D b x p
  refine ⟨by simpa [D] using c,r,l,fun p=>?_⟩
  --> p : J
  simp only [Pi.add_apply,z,De s2 ((Dh sb x p).const_mul (B*R)),db,Real.sin_pi_div_two];/-> ⊢ B * ((∑ k, os s k x) / 2 - R + r) * vec s (so s x) (fun x => 0.4) p + 1 ^ 2 * (B * R * vec s (so s x) (fun x => 0.4) p) = … -/ ring
lemma block (s) : ∃a w,Tr a w ∧ ∀x∈S,w x≤ 14/3*C ∧ ∃c:Fin 5→ ℝ,∑i,c i^2≤ 10.8*(d*(e+0.000001))^2 ∧ ∀p,a x p=B*(∑i,x (io s i) 1*bv p (io s i) 0)+B*vec s (so s x) c p := by
  choose a w T H using gap h hB cS s
  --> a : Fin 4 → X → J → ℝ;  w : Fin 4 → X → ℝ;  T : ∀ (k : Fin 4), Tr (a k) (w k)
  --> H : ∀ (k : Fin 4), ∀ x ∈ S, w k x ≤ 1 * C ∧ ∃ r, |r| ≤ d * (e + 1e-6) ∧ ∀ (p : J), a k x p = B * (os s k.succ x - os s k.castSucc x + r) * vec s (so s x) (cf k) p
  obtain ⟨b,v,U,G⟩:=com h hB cS s
  --> b : X → J → ℝ;  v : X → ℝ;  U : Tr b v
  --> G : ∀ x ∈ S, v x ≤ 2 / 3 * C ∧ ∃ r, |r| ≤ d * (e + 1e-6) ∧ ∀ (p : J), b x p = B * ((∑ k, os s k x) / 2 + r) * vec s (so s x) (fun x => 0.4) p
  refine ⟨_,_,(trsum .univ T).add U,fun x hx=>?_⟩
  --> x : X;  hx : x ∈ S  ⊢ (∑ i, w i + v) x ≤ 14 / 3 * C ∧ ∃ c, … ∧ ∀ (p : J), (∑ i, a i + b) x p = …
  choose c r l z using fun k=>H k x hx
  --> c : ∀ (k : Fin 4), w k x ≤ 1 * C;  r : Fin 4 → ℝ;  l : ∀ (k : Fin 4), |r k| ≤ d * (e + 1e-6)
  --> z : ∀ (k : Fin 4) (p : J), a k x p = B * (os s k.succ x - os s k.castSucc x + r k) * vec s (so s x) (cf k) p
  obtain ⟨c',u,l',z'⟩:=G x hx
  --> c' : v x ≤ 2 / 3 * C;  u : ℝ;  l' : |u| ≤ d * (e + 1e-6)
  --> z' : ∀ (p : J), b x p = B * ((∑ k, os s k x) / 2 + u) * vec s (so s x) (fun x => 0.4) p
  simp only [Pi.add_apply,Finset.sum_apply]
  --> ⊢ ∑ c, w c x + v x ≤ 14 / 3 * C ∧ ∃ c, … ∧ ∀ (p : J), ∑ c, a c x p + b x p = B * ∑ x_1, (x (io s x_1)).ofLp 1 * (bv p (io s x_1)).ofLp 0 + B * vec s (so s x) c p
  refine ⟨by rw [Fin.sum_univ_four];linarith [c 0,c 1,c 2,c 3],fun i=>(∑k,r k*cf k i)+0.4*u,?_,fun p=>?_⟩
  --> ⊢ ∑ i, (fun i => ∑ k, r k * cf k i + 0.4 * u) i ^ 2 ≤ 10.8 * (d * (e + 1e-6)) ^ 2
  · generalize d*(e+0.000001)=E at l l'
    --> E : ℝ;  l : ∀ (k : Fin 4), |r k| ≤ E;  l' : |u| ≤ E
    --> ⊢ ∑ i, (fun i => ∑ k, r k * cf k i + 0.4 * u) i ^ 2 ≤ 10.8 * E ^ 2
    have m {a b:ℝ} (h:|a|≤ E) (k:|b|≤ E):a*b≤ E^2 := by
      rw [sq];/-> ⊢ a * b ≤ E * E -/ exact (le_abs_self _).trans (by rw [abs_mul];/-> ⊢ |a| * |b| ≤ E * E -/ exact mul_le_mul h k (abs_nonneg _) ((abs_nonneg _).trans h))
    have n (i j):=m (l i) (l j)
    --> n : ∀ (i j : Fin 4), r i * r j ≤ E ^ 2
    simp only [Fin.sum_univ_four,Fin.sum_univ_five,cf];norm_num
    linarith [m l' l',n 0 0,n 0 1,n 0 2,n 0 3,n 1 1,n 1 2,n 1 3,n 2 2,n 2 3,n 3 3]
  --> p : J  ⊢ ∑ c, a c x p + b x p = … + B * vec s (so s x) (fun i => ∑ k, r k * cf k i + 0.4 * u) p
  · rw [←Equiv.sum_comp (so s x)]
    --> ⊢ ∑ c, a c x p + b x p = B * ∑ i, (x (io s ((so s x) i))).ofLp 1 * (bv p (io s ((so s x) i))).ofLp 0 + …
    simp only [z,z',vec,Fin.sum_univ_four,Fin.sum_univ_five,cf,os]
    simp;ring
def AA (B:ℝ) (x:X) (p:J) : ℝ := (!₂[-B*x p.1 1/2,B*x p.1 0/2,0]:Space) p.2
lemma total : ∃a w,Tr a w ∧ ∀x∈S,w x≤ 28/3*C ∧ ∑p,(a x p+AA B x p)^2≤ 21.6*0.017^2*(d*(e+0.000001))^2 := by
  choose a w T H using block h hB cS
  --> a : Fin 2 → X → J → ℝ;  w : Fin 2 → X → ℝ;  T : ∀ (s : Fin 2), Tr (a s) (w s)
  --> H : ∀ (s : Fin 2), ∀ x ∈ S, w s x ≤ 14 / 3 * C ∧ ∃ c, ∑ i, c i ^ 2 ≤ 10.8 * (d * (e + 1e-6)) ^ 2 ∧ ∀ (p : J), a s x p = B * ∑ i, (x (io s i)).ofLp 1 * (bv p (io s i)).ofLp 0 + B * vec s (so s x) c p
  let b:=fun x:X=>∑i,-B/2*(x i 0*x i 1)
  have sb:Sm b := by fun_prop
  refine ⟨_,_,((T 0).add (T 1)).add (step (t:=fun _=>Real.pi/2) contDiff_const sb (fun _ _ _ _=>rfl) (fun i j e x=>Fintype.sum_equiv (Equiv.swap i j) _ _ fun _=>rfl)),fun x hx=>?_⟩
  --> x : X;  hx : x ∈ S
  --> ⊢ (w 0 + w 1 + fun x => ∑ p, (D (fun x => Real.pi / 2) x p ^ 2 + Real.sin (Real.pi / 2) ^ 2 * (1 - Real.sin (Real.pi / 2) ^ 2) * D b x p ^ 2) / 2) x ≤ 28 / 3 * C ∧ ∑ p, ((a 0 + a 1 + fun x p => Real.sin (Real.pi / 2) ^ 2 * D b x p) x p + AA B x p) ^ 2 ≤ …
  choose u c l z using fun s=>H s x hx
  --> u : ∀ (s : Fin 2), w s x ≤ 14 / 3 * C;  c : Fin 2 → Fin 5 → ℝ
  --> l : ∀ (s : Fin 2), ∑ i, c s i ^ 2 ≤ 10.8 * (d * (e + 1e-6)) ^ 2
  --> z : ∀ (s : Fin 2) (p : J), a s x p = B * ∑ i, (x (io s i)).ofLp 1 * (bv p (io s i)).ofLp 0 + B * vec s (so s x) (c s) p
  refine ⟨by simp [D];linarith [u 0,u 1],?_⟩
  --> ⊢ ∑ p, ((a 0 + a 1 + fun x p => Real.sin (Real.pi / 2) ^ 2 * D b x p) x p + AA B x p) ^ 2 ≤ 21.6 * 17e-3 ^ 2 * (d * (e + 1e-6)) ^ 2
  have q (p):a 0 x p+a 1 x p+D b x p+AA B x p=B*(vec 0 (so 0 x) (c 0) p+vec 1 (so 1 x) (c 1) p) := by
    have k (i k):=(hasDerivAt_mul_const (x:=0) (bv p i k)).const_add (x i k)
    --> k : ∀ (i : Fin 10) (k : Fin 3), HasDerivAt (fun x_1 => (x i).ofLp k + x_1 * (bv p i).ofLp k) ((bv p i).ofLp k) 0
    have:D b x p+AA B x p= -B*∑i,x i 1*bv p i 0 := by
      rw [De (x:=x) (p:=p) sb (HasDerivAt.fun_sum fun i _=>((k i 0).fun_mul (k i 1)).const_mul (-B/2))]
      --> ⊢ ∑ i, -B / 2 * ((bv p i).ofLp 0 * ((x i).ofLp 1 + 0 * (bv p i).ofLp 1) + ((x i).ofLp 0 + 0 * (bv p i).ofLp 0) * (bv p i).ofLp 1) + AA B x p = …
      rcases p with ⟨i,j⟩
      --> i : Fin 10;  j : Fin 3
      --> k : ∀ (i_1 : Fin 10) (k : Fin 3), HasDerivAt (fun x_1 => (x i_1).ofLp k + x_1 * (bv (i, j) i_1).ofLp k) ((bv (i, j) i_1).ofLp k) 0
      --> ⊢ ∑ i_1, -B / 2 * ((bv (i, j) i_1).ofLp 0 * ((x i_1).ofLp 1 + 0 * (bv (i, j) i_1).ofLp 1) + ((x i_1).ofLp 0 + 0 * (bv (i, j) i_1).ofLp 0) * (bv (i, j) i_1).ofLp 1) + AA B x (i, j) = -B * ∑ i_1, (x i_1).ofLp 1 * (bv (i, j) i_1).ofLp 0
      fin_cases j <;> simp [bva,AA] <;> ring
    rw [sio,Fin.sum_univ_two] at this
    --> this : D b x p + AA B x p = -B * (∑ i, (x (io 0 i)).ofLp 1 * (bv p (io 0 i)).ofLp 0 + ∑ i, (x (io 1 i)).ofLp 1 * (bv p (io 1 i)).ofLp 0)
    rw [z,z];/-> ⊢ B * ∑ i, (x (io 0 i)).ofLp 1 * (bv p (io 0 i)).ofLp 0 + B * vec 0 (so 0 x) (c 0) p + (B * ∑ i, (x (io 1 i)).ofLp 1 * (bv p (io 1 i)).ofLp 0 + B * vec 1 (so 1 x) (c 1) p) + D b x p + AA B x p = … -/ linarith
  have o:∑p,vec 0 (so 0 x) (c 0) p*vec 1 (so 1 x) (c 1) p=0 := by rw [vdot];/-> ⊢ ∑ i, c 0 i * vec 1 (so 1 x) (c 1) (io 0 ((so 0 x) i), 0) = 0 -/ simp [vec,bva,ioi]
  generalize d*(e+0.000001)=E at l
  --> E : ℝ;  l : ∀ (s : Fin 2), ∑ i, c s i ^ 2 ≤ 10.8 * E ^ 2  ⊢ … ≤ 21.6 * 17e-3 ^ 2 * E ^ 2
  simp only [Pi.add_apply,Real.sin_pi_div_two,one_pow,one_mul,q]
  --> ⊢ ∑ x_1, (B * (vec 0 (so 0 x) (c 0) x_1 + vec 1 (so 1 x) (c 1) x_1)) ^ 2 ≤ 21.6 * 17e-3 ^ 2 * E ^ 2
  simp only [mul_pow,add_sq,mul_assoc,←Finset.mul_sum,Finset.sum_add_distrib,vsq,o,hB]
  --> ⊢ 17e-3 ^ 2 * (∑ i, c 0 i ^ 2 + 2 * 0 + ∑ i, c 1 i ^ 2) ≤ 21.6 * (17e-3 ^ 2 * E ^ 2)
  linarith [l 0,l 1]
end
open Numerics
lemma profile (F:Facts) (m) (hm:m<2) : ∃t,Pr (dd m) (ee m) (cc m) t := by
  obtain ⟨ap,H,ga,gc,-⟩:=F
  --> ap : ∀ j < 40, 0 ≤ aa j
  --> H : ∀ m < 2, (∀ j < 40, 0 ≤ ww m j) ∧ ∑ j ∈ Finset.range 40, ww m j ≤ 10 ∧ raw m 3e-5 ≤ 0 ∧ Real.pi / 2 ≤ raw m 0.99997
  --> ga : ∀ m < 2, ∀ i < 2000001, |Real.sin (prof m (↑i / 2000000)) ^ 2 - ↑i / 2000000| ≤ ee m - 15e-6
  --> gc : ∀ m < 2, ∀ i < 100001, lip m (↑i / 200000 + 1e-5) ^ 2 / dd m ^ 2 + 0.6 * (17e-3 * dd m) ^ 2 * (0.25 - max (↑i / 200000 - ee m) 0 ^ 2) ≤ cc m
  obtain ⟨wp,ws,lo,hi⟩:=H m hm
  --> wp : ∀ j < 40, 0 ≤ ww m j;  ws : ∑ j ∈ Finset.range 40, ww m j ≤ 10;  lo : raw m 3e-5 ≤ 0
  --> hi : Real.pi / 2 ≤ raw m 0.99997
  have mo:Monotone (raw m) := fun u v h=>by
    --> u v : ℝ;  h : u ≤ v  ⊢ raw m u ≤ raw m v
    unfold raw;gcongr with j hj;/-> j : ℕ;  hj : j ∈ Finset.range 40  ⊢ 0 ≤ ww m j -/ exact wp j (Finset.mem_range.1 hj)
  let φ:=fun (j:ℕ) (u:ℝ)=>max (u-0.5-aa j) 0+min (u-0.5+aa j) 0
  have pl (j) (hj:j<40) (u v):|φ j u-φ j v|≤ |u-v| := by
    have:=ap j hj;have:=le_abs_self (u-v);have:=neg_abs_le (u-v)
    --> this✝¹ : 0 ≤ aa j;  this✝ : u - v ≤ |u - v|;  this : -|u - v| ≤ u - v
    simp only [φ,max_def,min_def];rw [abs_le];split_ifs <;> constructor <;> linarith
  have L (u v) (c:ℕ→ ℝ) (h:∀j<40,ww m j*|φ j u-φ j v|≤ c j*|u-v|):|prof m u-prof m v|≤ (∑j∈Finset.range 40,c j)*|u-v| := by
    refine (abs_max_sub_max_le_abs _ _ _).trans ((abs_min_sub_min_le_max _ _ _ _).trans ?_)
    --> ⊢ max |raw m u - raw m v| |Real.pi / 2 - Real.pi / 2| ≤ (∑ j ∈ Finset.range 40, c j) * |u - v|
    rw [sub_self,abs_zero,max_eq_left (abs_nonneg _),raw,raw,add_sub_add_left_eq_sub,←Finset.sum_sub_distrib,Finset.sum_mul]
    --> ⊢ |∑ x ∈ Finset.range 40, (ww m x * (max (u - 0.5 - aa x) 0 + min (u - 0.5 + aa x) 0) - ww m x * (max (v - 0.5 - aa x) 0 + min (v - 0.5 + aa x) 0))| ≤ ∑ i ∈ Finset.range 40, c i * |u - v|
    refine (Finset.abs_sum_le_sum_abs _ _).trans (Finset.sum_le_sum fun j hj=>?_)
    --> j : ℕ;  hj : j ∈ Finset.range 40
    --> ⊢ |ww m j * (max (u - 0.5 - aa j) 0 + min (u - 0.5 + aa j) 0) - ww m j * (max (v - 0.5 - aa j) 0 + min (v - 0.5 + aa j) 0)| ≤ c j * |u - v|
    rw [Finset.mem_range] at hj
    --> hj : j < 40
    rw [←mul_sub,abs_mul,abs_of_nonneg (wp j hj)];/-> ⊢ ww m j * |max (u - 0.5 - aa j) 0 + min (u - 0.5 + aa j) 0 - …| ≤ c j * |u - v| -/ exact h j hj
  have G (u v):|prof m u-prof m v|≤ 10*|u-v| := (L u v _ fun j h=>mul_le_mul_of_nonneg_left (pl j h u v) (wp j h)).trans (by gcongr)
  obtain ⟨t,s,a,b⟩:=moll (f:=prof m) (by unfold prof raw;fun_prop) (d:=0.0000001) (by norm_num)
  --> t : ℝ → ℝ;  s : ContDiff ℝ (↑⊤) t
  --> a : ∀ (x a C : ℝ), (∀ (z : ℝ), ‖z‖ < 1e-7 → |prof m (x - z) - a| ≤ C) → |t x - a| ≤ C
  --> b : ∀ (x y C : ℝ), (∀ (z : ℝ), ‖z‖ < 1e-7 → |prof m (x - z) - prof m (y - z)| ≤ C) → |t x - t y| ≤ C
  simp only [Real.norm_eq_abs] at a b
  --> a : ∀ (x a C : ℝ), (∀ (z : ℝ), |z| < 1e-7 → |prof m (x - z) - a| ≤ C) → |t x - a| ≤ C
  --> b : ∀ (x y C : ℝ), (∀ (z : ℝ), |z| < 1e-7 → |prof m (x - z) - prof m (y - z)| ≤ C) → |t x - t y| ≤ C
  have A (u:ℝ) (u0:0≤ u) (u1:u≤ 1):|Real.sin (t u)^2-u|≤ ee m := by
    have f1:=Nat.floor_le (show 0≤ u*2000000 by positivity)
    --> f1 : ↑⌊u * 2000000⌋₊ ≤ u * 2000000
    have f2:=Nat.lt_floor_add_one (u*2000000)
    --> f2 : u * 2000000 < ↑⌊u * 2000000⌋₊ + 1
    generalize ⌊u*2000000⌋₊=i at f1 f2
    --> i : ℕ;  f1 : ↑i ≤ u * 2000000;  f2 : u * 2000000 < ↑i + 1
    have g:=abs_le.1 (ga m hm i (by rify;/-> ⊢ ↑i < 2000001 -/ linarith))
    --> g : -(ee m - 15e-6) ≤ Real.sin (prof m (↑i / 2000000)) ^ 2 - ↑i / 2000000 ∧ Real.sin (prof m (↑i / 2000000)) ^ 2 - ↑i / 2000000 ≤ ee m - 15e-6
    have k:=a u (prof m (i/2000000)) 0.000006 fun z h=>(G _ _).trans (by
      --> z : ℝ;  h : |z| < 1e-7  ⊢ 10 * |u - z - ↑i / 2000000| ≤ 6e-6
      rw [abs_lt] at h
      --> h : -1e-7 < z ∧ z < 1e-7
      have:|u-z-i/2000000|≤ 0.0000006 := by rw [abs_le];/-> ⊢ -6e-7 ≤ u - z - ↑i / 2000000 ∧ u - z - ↑i / 2000000 ≤ 6e-7 -/ constructor <;> linarith
      linarith)
    --> k : |t u - prof m (↑i / 2000000)| ≤ 6e-6
    generalize prof m (i/2000000)=p at g k
    --> p : ℝ
    --> g : -(ee m - 15e-6) ≤ Real.sin p ^ 2 - ↑i / 2000000 ∧ Real.sin p ^ 2 - ↑i / 2000000 ≤ ee m - 15e-6
    --> k : |t u - p| ≤ 6e-6
    have q:|Real.sin (t u)^2-Real.sin p^2|≤ 2*0.000006 := by
      rw [sq_sub_sq,abs_mul];gcongr
      --> ⊢ |Real.sin (t u) + Real.sin p| ≤ 2
      · linarith [abs_add_le (Real.sin (t u)) (Real.sin p),Real.abs_sin_le_one p,Real.abs_sin_le_one (t u)]
      --> ⊢ |Real.sin (t u) - Real.sin p| ≤ 6e-6
      · exact (Real.abs_sin_sub_sin_le _ _).trans k
    rw [abs_le] at q ⊢;/-> q : -(2 * 6e-6) ≤ Real.sin (t u) ^ 2 - Real.sin p ^ 2 ∧ Real.sin (t u) ^ 2 - Real.sin p ^ 2 ≤ 2 * 6e-6  ⊢ -ee m ≤ Real.sin (t u) ^ 2 - u ∧ Real.sin (t u) ^ 2 - u ≤ ee m -/ constructor <;> linarith
  refine ⟨t,by unfold dd;split_ifs <;> norm_num,by unfold ee;split_ifs <;> norm_num,by unfold cc;split_ifs <;> norm_num,s,fun u h=>?_,fun u h=>?_,A,fun u u0 u1=>?_⟩
  --> u : ℝ;  h : u ≤ 2e-5  ⊢ t u = 0
  · refine sub_eq_zero.1 (abs_nonpos_iff.1 (a _ _ _ fun z k=>?_))
    --> z : ℝ;  k : |z| < 1e-7  ⊢ |prof m (u - z) - 0| ≤ 0
    have:raw m (u-z)≤ 0 := (mo (by linarith [abs_lt.1 k])).trans lo
    simp [prof,this]
  --> u : ℝ;  h : u ≥ 0.99998  ⊢ t u = Real.pi / 2
  · refine sub_eq_zero.1 (abs_nonpos_iff.1 (a _ _ _ fun z k=>?_))
    --> z : ℝ;  k : |z| < 1e-7  ⊢ |prof m (u - z) - Real.pi / 2| ≤ 0
    have:Real.pi/2≤ raw m (u-z) := hi.trans (mo (by linarith [abs_lt.1 k]))
    simp [prof,this,Real.pi_div_two_pos.le]
  --> u : ℝ;  u0 : 0 ≤ u;  u1 : u ≤ 1
  --> ⊢ deriv t u ^ 2 / dd m ^ 2 + 0.6 * (17e-3 * dd m) ^ 2 * (Real.sin (t u) ^ 2 * (1 - Real.sin (t u) ^ 2)) ≤ cc m
  have f1:=Nat.floor_le (show 0≤ |u-0.5| *200000 by positivity)
  --> f1 : ↑⌊|u - 0.5| * 200000⌋₊ ≤ |u - 0.5| * 200000
  have f2:=Nat.lt_floor_add_one (|u-0.5| *200000)
  --> f2 : |u - 0.5| * 200000 < ↑⌊|u - 0.5| * 200000⌋₊ + 1
  generalize ⌊|u-0.5| *200000⌋₊=i at f1 f2
  --> i : ℕ;  f1 : ↑i ≤ |u - 0.5| * 200000;  f2 : |u - 0.5| * 200000 < ↑i + 1
  have:|u-0.5|≤ 0.5 := by rw [abs_le];/-> ⊢ -0.5 ≤ u - 0.5 ∧ u - 0.5 ≤ 0.5 -/ constructor <;> linarith
  refine le_trans ?_ (gc m hm i (by rify;/-> ⊢ ↑i < 100001 -/ linarith))
  --> ⊢ … ≤ lip m (↑i / 200000 + 1e-5) ^ 2 / dd m ^ 2 + 0.6 * (17e-3 * dd m) ^ 2 * (0.25 - max (↑i / 200000 - ee m) 0 ^ 2)
  have dl:|deriv t u|≤ lip m (i/200000+0.00001) := by
    refine (s.differentiable (by simp) u).hasDerivAt.le_of_lip' (Finset.sum_nonneg fun j h=>by split_ifs;exacts [wp j (Finset.mem_range.1 h),le_rfl]) ?_
    --> ⊢ ∀ᶠ (x : ℝ) in nhds u, ‖t x - t u‖ ≤ lip m (↑i / 200000 + 1e-5) * ‖x - u‖
    filter_upwards [eventually_abs_sub_lt u (show (0:ℝ)<0.000001 by norm_num)] with v hv
    --> v : ℝ;  hv : |v - u| < 1e-6  ⊢ ‖t v - t u‖ ≤ lip m (↑i / 200000 + 1e-5) * ‖v - u‖
    refine b _ _ _ fun z hz=>?_
    --> z : ℝ;  hz : |z| < 1e-7  ⊢ |prof m (v - z) - prof m (u - z)| ≤ lip m (↑i / 200000 + 1e-5) * ‖v - u‖
    rw [←sub_sub_sub_cancel_right v u z]
    --> ⊢ |prof m (v - z) - prof m (u - z)| ≤ lip m (↑i / 200000 + 1e-5) * ‖v - z - (u - z)‖
    refine L _ _ _ fun j hj=>?_
    --> j : ℕ;  hj : j < 40
    --> ⊢ ww m j * |φ j (v - z) - φ j (u - z)| ≤ (if aa j < ↑i / 200000 + 1e-5 then ww m j else 0) * |v - z - (u - z)|
    split_ifs with k
    --> k : aa j < ↑i / 200000 + 1e-5  ⊢ ww m j * |φ j (v - z) - φ j (u - z)| ≤ ww m j * |v - z - (u - z)|
    · exact mul_le_mul_of_nonneg_left (pl j hj _ _) (wp j hj)
    --> k : ¬aa j < ↑i / 200000 + 1e-5  ⊢ ww m j * |φ j (v - z) - φ j (u - z)| ≤ 0 * |v - z - (u - z)|
    have Z (v) (h:|v-u|<0.000001):φ j (v-z)=0 := by
      rw [abs_lt] at h hz
      --> hz : -1e-7 < z ∧ z < 1e-7;  h : -1e-6 < v - u ∧ v - u < 1e-6
      have:=le_abs_self (u-0.5);have:=neg_abs_le (u-0.5)
      --> this✝ : u - 0.5 ≤ |u - 0.5|;  this : -|u - 0.5| ≤ u - 0.5
      simp only [φ];/-> ⊢ max (v - z - 0.5 - aa j) 0 + min (v - z - 0.5 + aa j) 0 = 0 -/ rw [max_eq_right,min_eq_right] <;> linarith
    simp [Z v hv,Z u (by norm_num)]
  gcongr ?_/_+_*?_
  --> ⊢ deriv t u ^ 2 ≤ lip m (↑i / 200000 + 1e-5) ^ 2
  · exact sq_le_sq' (abs_le.1 dl).1 (abs_le.1 dl).2
  --> ⊢ Real.sin (t u) ^ 2 * (1 - Real.sin (t u) ^ 2) ≤ 0.25 - max (↑i / 200000 - ee m) 0 ^ 2
  have k:max (i/200000-ee m) 0≤ |Real.sin (t u)^2-0.5| := max_le (by linarith [A u u0 u1,abs_sub_le u (Real.sin (t u)^2) 0.5,abs_sub_comm u (Real.sin (t u)^2)]) (abs_nonneg _)
  have k:=pow_le_pow_left₀ (le_max_right _ _) k 2
  --> k : max (↑i / 200000 - ee m) 0 ^ 2 ≤ |Real.sin (t u) ^ 2 - 0.5| ^ 2
  rw [sq_abs] at k;/-> k : max (↑i / 200000 - ee m) 0 ^ 2 ≤ (Real.sin (t u) ^ 2 - 0.5) ^ 2 -/ linarith
lemma St.ew {f A} (h:St f) (c:Continuous A) (E:ℝ) : ∫x,en A f x+E*‖f x‖^2=(∫x,en A f x)+E*nn f := by
  rw [integral_add (h.e c) (h.w continuous_const),integral_const_mul,nn]
lemma St.sc {f} (h:St f) (r:ℝ) : St fun x=>r*f x := h.mul contDiff_const fun _ _ _ _=>rfl
lemma St.nor {f A E} (h:St f) (c:Continuous A) (k:∀r:ℝ,nn (fun x=>r*f x)=1→ E≤ ∫x,en A (fun x=>r*f x) x) : E*nn f≤ ∫x,en A f x := by
  rcases (show 0≤ nn f by unfold nn;positivity).eq_or_lt with z|z
  --> z : 0 = nn f
  · simpa [←z] using h.low c
  --> z : 0 < nn f
  have a (r:ℝ):nn (fun x=>r*f x)=r^2*nn f := by simp [nn,mul_pow,integral_const_mul]
  have b (r:ℝ) (x p):kk A (fun x=>r*f x) x p=r^2*kk A f x p := by
    simp only [kk,De (h.sc r).s ((Dh h.s x p).const_mul (r:ℂ)),ns];simp;/-> ⊢ ((r * (D f x p).re + -(A x p * (r * (f x).im))) ^ 2 + (r * (D f x p).im + A x p * (r * (f x).re)) ^ 2) / 2 = r ^ 2 * ((((D f x p).re + -(A x p * (f x).im)) ^ 2 + ((D f x p).im + A x p * (f x).re) ^ 2) / 2) -/ ring
  have d (r:ℝ) (x):en A (fun x=>r*f x) x=r^2*en A f x := by
    simp [en,K,b,←Finset.mul_sum,mul_pow];/-> ⊢ r ^ 2 * ∑ i, kk A f x i + V x * (r ^ 2 * ‖f x‖ ^ 2) = r ^ 2 * (∑ i, kk A f x i + V x * ‖f x‖ ^ 2) -/ ring
  have q:=k √(nn f)⁻¹
  --> q : (nn fun x => ↑√(nn f)⁻¹ * f x) = 1 → E ≤ ∫ (x : X), en A (fun x => ↑√(nn f)⁻¹ * f x) x
  simp only [a,d,integral_const_mul,Real.sq_sqrt (inv_pos.2 z).le] at q
  --> q : (nn f)⁻¹ * nn f = 1 → E ≤ (nn f)⁻¹ * ∫ (a : X), en A f a
  exact (le_inv_mul_iff₀' z).1 (q (inv_mul_cancel₀ z.ne'))
abbrev MM := molecule 10 5 nuclei
lemma rst {u:X→ ℝ} (s:Sm u) (c:HasCompactSupport u) (a:Pauli 5 u) : St fun x=>u x :=
  ⟨smR.comp s,c.comp_left Complex.ofReal_zero,fun i j n e x=>by simp [a i j n e]⟩
lemma rd {u:X→ ℝ} (s:Sm u) (x p) : D (fun x=>(u x:ℂ)) x p=(D u x p:ℝ) := De (smR.comp s) (Dh s x p).ofReal_comp
lemma ren {u:X→ ℝ} (s:Sm u) : ∫x,en 0 (fun x=>u x) x=MM.energy u := by
  unfold Particles.energy;congr 1;ext x
  --> x : X  ⊢ en 0 (fun x => ↑(u x)) x = kinetic MM.mass u x + MM.potential x * u x ^ 2
  simp only [en,K,kk,rd s];/-> ⊢ ∑ p, ‖↑(D u x p) + Complex.I * ↑(0 x p) * ↑(u x)‖ ^ 2 / 2 + V x * ‖↑(u x)‖ ^ 2 = … -/ simp [kinetic,V,molecule,Fintype.sum_prod_type,D,bv]
lemma c0 : Continuous (0:X→ J→ ℝ) := continuous_const
lemma rlow {u:X→ ℝ} (s:Sm u) (c:HasCompactSupport u) (a:Pauli 5 u) : MM.groundEnergy*nn (fun x=>u x)≤ ∫x,en 0 (fun x=>u x) x := by
  refine (rst s c a).nor c0 fun r h=>?_
  --> r : ℝ;  h : (nn fun x => ↑r * ↑(u x)) = 1
  --> ⊢ MM.groundEnergy ≤ ∫ (x : X), en 0 (fun x => ↑r * ↑(u x)) x
  have t:Sm fun x=>r*u x := by fun_prop
  simp only [←Complex.ofReal_mul] at h ⊢;rw [ren t]
  --> h : (nn fun x => ↑(r * u x)) = 1  ⊢ MM.groundEnergy ≤ MM.energy fun x => r * u x
  refine csInf_le ⟨Vn-605,?_⟩ ⟨_,⟨t,c.mul_left,fun i j n e x=>by simp [a i j n e],by simpa [nn,mul_pow] using h⟩,rfl⟩
  --> ⊢ Vn - 605 ∈ lowerBounds (MM.energy '' {ψ | MM.IsState ψ})
  rintro _ ⟨v,⟨s,c,a,n⟩,rfl⟩
  --> v : (Fin 10 → Space) → ℝ;  s : ContDiff ℝ (↑⊤) v;  c : HasCompactSupport v;  a : MM.Allowed v
  --> n : ∫ (x : Fin 10 → Space), v x ^ 2 = 1  ⊢ Vn - 605 ≤ MM.energy v
  simpa [ren s,nn,n] using (rst s c a).low c0
lemma St.gr {f} (h:St f) : MM.groundEnergy*nn f≤ ∫x,en 0 f x := by
  have s:Sm fun x=>(f x).re := Complex.reCLM.contDiff.comp h.s
  have t:Sm fun x=>(f x).im := Complex.imCLM.contDiff.comp h.s
  have a:Pauli 5 fun x=>(f x).re := fun i j n e x=>by simp [h.a i j n e]
  have b:Pauli 5 fun x=>(f x).im := fun i j n e x=>by simp [h.a i j n e]
  have c:=h.c.comp_left Complex.zero_re
  --> c : HasCompactSupport (Complex.re ∘ f)
  have d:=h.c.comp_left Complex.zero_im
  --> d : HasCompactSupport (Complex.im ∘ f)
  have u:=rst s c a;have v:=rst t d b
  --> u : St fun x => ↑(f x).re;  v : St fun x => ↑(f x).im
  have q:=add_le_add (rlow s c a) (rlow t d b)
  --> q : ((MM.groundEnergy * nn fun x => ↑(f x).re) + MM.groundEnergy * nn fun x => ↑(f x).im) ≤ (∫ (x : X), en 0 (fun x => ↑(f x).re) x) + ∫ (x : X), en 0 (fun x => ↑(f x).im) x
  have w {g} (k:St g):Integrable fun x=>‖g x‖^2 := by simpa using k.w (continuous_const (y:=1))
  rw [←mul_add,nn,nn,←integral_add (w u) (w v),←integral_add (u.e c0) (v.e c0)] at q
  --> q : MM.groundEnergy * ∫ (a : X), ‖↑(f a).re‖ ^ 2 + ‖↑(f a).im‖ ^ 2 ≤ ∫ (a : X), en 0 (fun x => ↑(f x).re) a + en 0 (fun x => ↑(f x).im) a
  refine le_trans (by simp only [nn,ns];simp) (q.trans_eq ?_)
  --> ⊢ ∫ (a : X), en 0 (fun x => ↑(f x).re) a + en 0 (fun x => ↑(f x).im) a = ∫ (x : X), en 0 f x
  congr 1;ext x
  --> x : X  ⊢ en 0 (fun x => ↑(f x).re) x + en 0 (fun x => ↑(f x).im) x = en 0 f x
  have e (p):=De s (Complex.reCLM.hasFDerivAt.comp_hasDerivAt 0 (Dh h.s x p))
  --> e : ∀ (p : J), D (fun x => (f x).re) x p = Complex.reCLM (D f x p)
  have g (p):=De t (Complex.imCLM.hasFDerivAt.comp_hasDerivAt 0 (Dh h.s x p))
  --> g : ∀ (p : J), D (fun x => (f x).im) x p = Complex.imCLM (D f x p)
  simp only [en,K,kk,rd s,rd t,e,g,ns];simp [add_div,Finset.sum_add_distrib];/-> ⊢ ∑ x_1, (D f x x_1).re ^ 2 / 2 + V x * (f x).re ^ 2 + (∑ x_1, (D f x x_1).im ^ 2 / 2 + V x * (f x).im ^ 2) = ∑ x_1, (D f x x_1).re ^ 2 / 2 + ∑ x_1, (D f x x_1).im ^ 2 / 2 + V x * ((f x).re ^ 2 + (f x).im ^ 2) -/ ring
lemma St.dil {f} (h:St f) (n:nn f=1) : MM.groundEnergy≤ Vn := by
  let P:=fun r:ℝ=>r^2*(∫x,K 0 f x)+r*(∫x,Ve x*‖f x‖^2)+Vn
  have q (r:ℝ) (p:0<r):MM.groundEnergy≤ P r := by
    have k:St fun x=>f (r•x) := ⟨h.s.comp (by fun_prop),h.c.comp_smul p.ne',fun i j n e x=>h.a i j n e (r•x)⟩
    have d (x p):D (fun x=>f (r•x)) x p=r•D f (r•x) p := by simp only [D,fderiv_comp_smul];/-> ⊢ (r • fderiv ℝ f (r • x)) (bv p) = r • (fderiv ℝ f (r • x)) (bv p) -/ rfl
    have i:=(h.ki c0).const_mul (r^2);have j:=h.ve.const_mul r;have l:=h.w (continuous_const (y:=Vn))
    --> i : Integrable (fun x => r ^ 2 * K 0 f x) volume
    --> j : Integrable (fun x => r * (Ve x * ‖f x‖ ^ 2)) volume
    --> l : Integrable (fun x => Vn * ‖f x‖ ^ 2) volume
    have z:=k.gr.trans (integral_mono (k.e c0) (((i.fun_add j).fun_add l).comp_smul p.ne') fun x=>by
      --> x : X
      --> ⊢ en 0 (fun x => f (r • x)) x ≤ r ^ 2 * K 0 f (r • x) + r * (Ve (r • x) * ‖f (r • x)‖ ^ 2) + Vn * ‖f (r • x)‖ ^ 2
      have a:K 0 (fun x=>f (r•x)) x=r^2*K 0 f (r•x) := by simp [K,kk,d,mul_pow,Finset.mul_sum,mul_div_assoc]
      have b:Ve x=r*Ve (r•x) := by
        simp only [Ve,Finset.mul_sum,Pi.smul_apply,←smul_sub,norm_smul,Real.norm_of_nonneg p.le,←mul_div_assoc,mul_div_mul_left _ _ p.ne']
      have c:0≤ Va x*‖f (r•x)‖^2 := by simp only [Va,nuclei,List.map,List.sum_cons,List.sum_nil];/-> ⊢ 0 ≤ (∑ i, (4 / ‖x i - !₂[-1.996, 0, 0]‖ + (5 / ‖x i - !₂[1.699, 0, 0]‖ + (1 / ‖x i - !₂[-4.46, 0, 0]‖ + (1 / ‖x i - !₂[3.947, 0, 0]‖ + 0))))) * ‖f (r • x)‖ ^ 2 -/ positivity
      simp only [en,Veq,a,b];/-> ⊢ r ^ 2 * K 0 f (r • x) + (r * Ve (r • x) - Va x + Vn) * ‖f (r • x)‖ ^ 2 ≤ … -/ linarith)
    --> z : (MM.groundEnergy * nn fun x => f (r • x)) ≤ ∫ (x : X), r ^ 2 * K 0 f (r • x) + r * (Ve (r • x) * ‖f (r • x)‖ ^ 2) + Vn * ‖f (r • x)‖ ^ 2
    rw [nn,Measure.integral_comp_smul volume (fun x=>‖f x‖^2),Measure.integral_comp_smul volume (fun x=>r^2*K 0 f x+r*(Ve x*‖f x‖^2)+Vn*‖f x‖^2),integral_add (i.fun_add j) l,integral_add i j] at z
    --> z : MM.groundEnergy * |(r ^ Module.finrank ℝ X)⁻¹| • ∫ (x : X), ‖f x‖ ^ 2 ≤ |(r ^ Module.finrank ℝ X)⁻¹| • (((∫ (a : X), r ^ 2 * K 0 f a) + ∫ (a : X), r * (Ve a * ‖f a‖ ^ 2)) + ∫ (a : X), Vn * ‖f a‖ ^ 2)
    rw [nn] at n
    --> n : ∫ (x : X), ‖f x‖ ^ 2 = 1
    simp only [integral_const_mul,n,smul_eq_mul,mul_one] at z
    --> z : MM.groundEnergy * |(r ^ Module.finrank ℝ X)⁻¹| ≤ |(r ^ Module.finrank ℝ X)⁻¹| * (((r ^ 2 * ∫ (a : X), K 0 f a) + r * ∫ (a : X), Ve a * ‖f a‖ ^ 2) + Vn)
    rw [mul_comm] at z;/-> z : |(r ^ Module.finrank ℝ X)⁻¹| * MM.groundEnergy ≤ … -/ exact le_of_mul_le_mul_left z (by positivity)
  have c:Continuous P := by fun_prop
  simpa [P] using ge_of_tendsto (c.continuousWithinAt (s:=Set.Ioi 0) (x:=0)) (eventually_nhdsWithin_of_forall q)
lemma cA (B) : Continuous (AA B) := continuous_pi fun ⟨i,k⟩=>by fin_cases k <;> simp [AA] <;> fun_prop
lemma St.tr {f A W} (h:St f) (c:Continuous A) (d:Continuous W) (g:Good A W) {G:X→ ℝ} (i:Integrable G) (z:∀x,f x=0→ (∀p,D f x p=0)→ G x=0) (l:∀x∈tsupport f,en A f x+W x*‖f x‖^2≤ G x) : 0≤ ∫x,G x :=
  (g f h).trans (integral_mono ((h.e c).fun_add (h.w d)) i fun x=>by
    --> ⊢ en A f x + W x * ‖f x‖ ^ 2 ≤ G x
    by_cases k:x∈tsupport f
    --> k : x ∈ tsupport f
    · exact l x k
    --> k : x ∉ tsupport f
    have a:=image_eq_zero_of_notMem_tsupport k
    --> a : f x = 0
    have b (p):D f x p=0 := by simp [D,fderiv_of_notMem_tsupport ℝ k]
    simp [z x a b,en,K,kk,a,b])
lemma lower (F:Facts) {f} (h:St f) (n:nn f=1) : MM.groundEnergy-0.88407≤ ∫x,en (AA 0.017) f x := by
  obtain ⟨t,P⟩:=profile F 0 (by norm_num)
  --> t : ℝ → ℝ;  P : Pr (dd 0) (ee 0) (cc 0) t
  obtain ⟨a,w,⟨ca,cw,T⟩,H⟩:=total P (B:= -0.017) (by norm_num) h.c
  --> a : X → J → ℝ;  w : X → ℝ
  --> H : ∀ x ∈ tsupport f, w x ≤ 28 / 3 * cc 0 ∧ ∑ p, (a x p + AA (-17e-3) x p) ^ 2 ≤ 21.6 * 17e-3 ^ 2 * (dd 0 * (ee 0 + 1e-6)) ^ 2
  --> ca : Continuous a;  cw : Continuous w
  --> T : ∀ (A : X → J → ℝ) (W : X → ℝ), Continuous A → Continuous W → Good A W → Good (A + a) (W + w)
  have ng (x p):AA (-0.017) x p= -AA 0.017 x p := by rcases p with ⟨i,k⟩;/-> i : Fin 10;  k : Fin 3  ⊢ AA (-17e-3) x (i, k) = -AA 17e-3 x (i, k) -/ fin_cases k <;> simp [AA] <;> ring
  simp only [ng] at H
  --> H : ∀ x ∈ tsupport f, w x ≤ 28 / 3 * cc 0 ∧ ∑ x_1, (a x x_1 + -AA 17e-3 x x_1) ^ 2 ≤ …
  have c:=cA 0.017
  --> c : Continuous (AA 17e-3)
  generalize AA 0.017=A at *
  --> A : X → J → ℝ;  ng : ∀ (x : X) (p : J), AA (-17e-3) x p = -A x p
  --> H : ∀ x ∈ tsupport f, w x ≤ 28 / 3 * cc 0 ∧ ∑ x_1, (a x x_1 + -A x x_1) ^ 2 ≤ …;  c : Continuous A
  --> ⊢ MM.groundEnergy - 0.88407 ≤ ∫ (x : X), en A f x
  have g:=T 0 (fun _=> -MM.groundEnergy) c0 continuous_const fun f h=>by rw [h.ew c0];/-> h✝ : St f✝;  n : nn f✝ = 1;  H : ∀ x ∈ tsupport f✝, …  ⊢ 0 ≤ (∫ (x : X), en 0 f x) + -MM.groundEnergy * nn f -/ linarith [h.gr]
  --> g : Good (0 + a) ((fun x => -MM.groundEnergy) + w)
  let Z:=fun x p=>A x p-3380*(a x p-A x p)
  have cz:Continuous Z := by fun_prop
  have i:=(h.e c).const_mul (3381/3380);have j:=(h.e cz).const_mul (-1/3380)
  --> i : Integrable (fun x => 3381 / 3380 * en A f x) volume
  --> j : Integrable (fun x => -1 / 3380 * en Z f x) volume
  have k:=h.w (continuous_const (y:=28/3*cc 0+3381/2*(21.6*0.017^2*(dd 0*(ee 0+0.000001))^2)-MM.groundEnergy))
  --> k : Integrable (fun x => (28 / 3 * cc 0 + 3381 / 2 * (21.6 * 17e-3 ^ 2 * (dd 0 * (ee 0 + 1e-6)) ^ 2) - MM.groundEnergy) * ‖f x‖ ^ 2) volume
  have q:=h.tr (c0.add ca) (continuous_const.add cw) g ((i.fun_add j).fun_add k) (by intro x a b;simp [en,K,kk,a,b]) fun x hx=>by
    --> x : X;  hx : x ∈ tsupport f
    --> ⊢ en (0 + a) f x + ((fun x => -MM.groundEnergy) + w) x * ‖f x‖ ^ 2 ≤ 3381 / 3380 * en A f x + -1 / 3380 * en Z f x + (28 / 3 * cc 0 + 3381 / 2 * (21.6 * 17e-3 ^ 2 * (dd 0 * (ee 0 + 1e-6)) ^ 2) - MM.groundEnergy) * ‖f x‖ ^ 2
    have e:K a f x=3381/3380*K A f x-1/3380*K Z f x+3381/2*((∑p,(a x p+ -A x p)^2)*‖f x‖^2) := by
      simp only [K,Finset.sum_mul,Finset.mul_sum,←Finset.sum_sub_distrib,←Finset.sum_add_distrib]
      --> ⊢ ∑ p, kk a f x p = ∑ x_1, (3381 / 3380 * kk A f x x_1 - 1 / 3380 * kk Z f x x_1 + 3381 / 2 * ((a x x_1 + -A x x_1) ^ 2 * ‖f x‖ ^ 2))
      refine Finset.sum_congr rfl fun p _=>?_
      --> p : J;  x✝ : p ∈ Finset.univ
      --> ⊢ kk a f x p = 3381 / 3380 * kk A f x p - 1 / 3380 * kk Z f x p + 3381 / 2 * ((a x p + -A x p) ^ 2 * ‖f x‖ ^ 2)
      simp only [kk,ns];simp [Z];/-> ⊢ (((D f x p).re + -(a x p * (f x).im)) ^ 2 + ((D f x p).im + a x p * (f x).re) ^ 2) / 2 = 3381 / 3380 * ((((D f x p).re + -(A x p * (f x).im)) ^ 2 + ((D f x p).im + A x p * (f x).re) ^ 2) / 2) - 3380⁻¹ * ((((D f x p).re + -((A x p - 3380 * (a x p - A x p)) * (f x).im)) ^ 2 + ((D f x p).im + (A x p - 3380 * (a x p - A x p)) * (f x).re) ^ 2) / 2) + 3381 / 2 * ((a x p + -A x p) ^ 2 * ((f x).re ^ 2 + (f x).im ^ 2)) -/ ring
    simp only [en,zero_add,e,Pi.add_apply]
    --> ⊢ 3381 / 3380 * K A f x - 1 / 3380 * K Z f x + 3381 / 2 * ((∑ p, (a x p + -A x p) ^ 2) * ‖f x‖ ^ 2) + V x * ‖f x‖ ^ 2 + (-MM.groundEnergy + w x) * ‖f x‖ ^ 2 ≤ 3381 / 3380 * (K A f x + V x * ‖f x‖ ^ 2) + -1 / 3380 * (K Z f x + V x * ‖f x‖ ^ 2) + …
    linear_combination ‖f x‖^2*(H x hx).1+3381/2*‖f x‖^2*(H x hx).2
  --> q : 0 ≤ ∫ (x : X), 3381 / 3380 * en A f x + -1 / 3380 * en Z f x + (28 / 3 * cc 0 + 3381 / 2 * (21.6 * 17e-3 ^ 2 * (dd 0 * (ee 0 + 1e-6)) ^ 2) - MM.groundEnergy) * ‖f x‖ ^ 2
  rw [integral_add (i.fun_add j) k,integral_add i j] at q
  --> q : 0 ≤ ((∫ (a : X), 3381 / 3380 * en A f a) + ∫ (a : X), -1 / 3380 * en Z f a) + ∫ (a : X), … * ‖f a‖ ^ 2
  simp only [integral_const_mul,dd,ee,cc,if_true] at q
  --> q : 0 ≤ ((3381 / 3380 * ∫ (a : X), en A f a) + -1 / 3380 * ∫ (a : X), en Z f a) + (28 / 3 * 56516e-6 + 3381 / 2 * (21.6 * 17e-3 ^ 2 * (35.91 * (3614e-6 + 1e-6)) ^ 2) - MM.groundEnergy) * ∫ (a : X), ‖f a‖ ^ 2
  have l:=h.low cz
  --> l : (Vn - 605) * nn f ≤ ∫ (x : X), en Z f x
  rw [←nn] at q;rw [n] at q l
  --> q : 0 ≤ ((3381 / 3380 * ∫ (a : X), en A f a) + -1 / 3380 * ∫ (a : X), en Z f a) + (28 / 3 * 56516e-6 + 3381 / 2 * (21.6 * 17e-3 ^ 2 * (35.91 * (3614e-6 + 1e-6)) ^ 2) - MM.groundEnergy) * 1
  --> l : (Vn - 605) * 1 ≤ ∫ (x : X), en Z f x
  linarith [h.dil n]
lemma upper (F:Facts) {E:ℝ} (g:Good (AA 0.017) fun _=> -E) {u} (hu:MM.IsState u) : E-0.18006≤ MM.energy u := by
  obtain ⟨s,c,a,n⟩:=hu
  --> s : ContDiff ℝ (↑⊤) u;  c : HasCompactSupport u;  a : MM.Allowed u
  --> n : ∫ (x : Fin 10 → Space), u x ^ 2 = 1
  have h:=rst s c a
  --> h : St fun x => ↑(u x)
  obtain ⟨t,P⟩:=profile F 1 (by norm_num)
  --> t : ℝ → ℝ;  P : Pr (dd 1) (ee 1) (cc 1) t
  obtain ⟨a,w,⟨ca,cw,T⟩,H⟩:=total P rfl h.c
  --> a : X → J → ℝ;  w : X → ℝ
  --> H : ∀ x ∈ tsupport fun x => ↑(u x), w x ≤ 28 / 3 * cc 1 ∧ ∑ p, (a x p + AA 17e-3 x p) ^ 2 ≤ 21.6 * 17e-3 ^ 2 * (dd 1 * (ee 1 + 1e-6)) ^ 2
  --> ca : Continuous a;  cw : Continuous w
  --> T : ∀ (A : X → J → ℝ) (W : X → ℝ), Continuous A → Continuous W → Good A W → Good (A + a) (W + w)
  have q:=h.tr ((cA _).add ca) (continuous_const.add cw) (T _ _ (cA _) continuous_const g) ((h.e c0).fun_add (h.w (continuous_const (y:=0.18006-E)))) (by intro x a b;simp only [en,K,kk,a,b];simp) fun x hx=>by
    --> x : X;  hx : x ∈ tsupport fun x => ↑(u x)
    --> ⊢ en (AA 17e-3 + a) (fun x => ↑(u x)) x + ((fun x => -E) + w) x * ‖↑(u x)‖ ^ 2 ≤ en 0 (fun x => ↑(u x)) x + (0.18006 - E) * ‖↑(u x)‖ ^ 2
    have e:K (AA 0.017+a) (fun x=>u x) x=K 0 (fun x=>u x) x+(∑p,(a x p+AA 0.017 x p)^2)*(‖(u x:ℂ)‖^2/2) := by
      simp only [K,Finset.sum_mul,←Finset.sum_add_distrib]
      --> ⊢ ∑ p, kk (AA 17e-3 + a) (fun x => ↑(u x)) x p = ∑ x_1, (kk 0 (fun x => ↑(u x)) x x_1 + (a x x_1 + AA 17e-3 x x_1) ^ 2 * (‖↑(u x)‖ ^ 2 / 2))
      refine Finset.sum_congr rfl fun p _=>?_
      --> p : J;  x✝ : p ∈ Finset.univ
      --> ⊢ … = kk 0 (fun x => ↑(u x)) x p + (a x p + AA 17e-3 x p) ^ 2 * (‖↑(u x)‖ ^ 2 / 2)
      simp only [kk,ns,rd s];simp;/-> ⊢ (D u x p ^ 2 + ((AA 17e-3 x p + a x p) * u x) ^ 2) / 2 = D u x p ^ 2 / 2 + (a x p + AA 17e-3 x p) ^ 2 * (u x ^ 2 / 2) -/ ring
    have z:w x+(∑p,(a x p+AA 0.017 x p)^2)/2≤ 0.18006 := by
      have:=H x hx
      --> this : w x ≤ 28 / 3 * cc 1 ∧ ∑ p, (a x p + AA 17e-3 x p) ^ 2 ≤ 21.6 * 17e-3 ^ 2 * (dd 1 * (ee 1 + 1e-6)) ^ 2
      simp only [dd,ee,cc,one_ne_zero,if_false] at this;/-> this : w x ≤ 28 / 3 * 18754e-6 ∧ ∑ p, (a x p + AA 17e-3 x p) ^ 2 ≤ 21.6 * 17e-3 ^ 2 * (16.69 * (75881e-6 + 1e-6)) ^ 2 -/ linarith
    simp only [en,e,Pi.add_apply]
    --> ⊢ K 0 (fun x => ↑(u x)) x + (∑ p, (a x p + AA 17e-3 x p) ^ 2) * (‖↑(u x)‖ ^ 2 / 2) + V x * ‖↑(u x)‖ ^ 2 + (-E + w x) * ‖↑(u x)‖ ^ 2 ≤ K 0 (fun x => ↑(u x)) x + V x * ‖↑(u x)‖ ^ 2 + (0.18006 - E) * ‖↑(u x)‖ ^ 2
    linear_combination ‖(u x:ℂ)‖^2*z
  --> q : 0 ≤ ∫ (x : X), en 0 (fun x => ↑(u x)) x + (0.18006 - E) * ‖↑(u x)‖ ^ 2
  rw [h.ew c0,ren s] at q;simp [nn,n] at q;/-> q : 0 ≤ MM.energy u + (0.18006 - E) -/ linarith
lemma both (F:Facts) : -0.88407≤ quantity ∧ quantity≤ 0.18006 := by
  let S:Set ℝ:={E|∃f,St f ∧ nn f=1 ∧ E=∫x,en (AA 0.017) f x}
  have e:energyInField 0.017 10 5 nuclei=sInf S := by
    rw [energyInField,show ((5:ℕ):ℝ)-(10:ℕ)/2=0 by norm_num,mul_zero,add_zero,Particles.magneticEnergy]
    congr 1;ext E;refine exists_congr fun f=>?_
    --> E : ℝ;  f : (Fin 10 → Space) → ℂ  ⊢ (long)
    simp only [en,K,kk,Fintype.sum_prod_type,D,bv,AA,V,molecule,mul_one,nn]
    constructor
    · rintro ⟨s,c,a,b,r⟩;exact ⟨⟨s,c,fun i j n e x=>Complex.ext (a i j n e x) (b i j n e x)⟩,r⟩
    · rintro ⟨h,r⟩;exact ⟨h.s,h.c,fun i j n e x=>by simp [h.a i j n e],fun i j n e x=>by simp [h.a i j n e],r⟩
  have b:BddBelow S := ⟨Vn-605,by rintro _ ⟨f,h,n,rfl⟩;/-> f : X → ℂ;  h : St f;  n : nn f = 1  ⊢ Vn - 605 ≤ ∫ (x : X), en (AA 17e-3) f x -/ simpa [n] using h.low (cA 0.017)⟩
  have g:Good (AA 0.017) fun _=> -sInf S := fun f h=>by
    --> f : X → ℂ;  h : St f  ⊢ 0 ≤ ∫ (x : X), en (AA 17e-3) f x + (fun x => -sInf S) x * ‖f x‖ ^ 2
    rw [h.ew (cA _)];/-> ⊢ 0 ≤ (∫ (x : X), en (AA 17e-3) f x) + -sInf S * nn f -/ linarith [h.nor (cA 0.017) fun r n=>csInf_le b ⟨_,h.sc r,n,rfl⟩]
  --> g : Good (AA 17e-3) fun x => -sInf S
  rw [quantity,e]
  --> ⊢ -0.88407 ≤ sInf S - (molecule 10 5 nuclei).groundEnergy ∧ sInf S - (molecule 10 5 nuclei).groundEnergy ≤ 0.18006
  by_cases ex:∃u,MM.IsState u
  --> ex : ∃ u, MM.IsState u
  · obtain ⟨u,h⟩:=ex
    --> u : (Fin 10 → Space) → ℝ;  h : MM.IsState u
    have a:sInf S-0.18006≤ MM.groundEnergy := le_csInf ⟨_,u,h,rfl⟩ (by rintro _ ⟨v,k,rfl⟩;/-> v : (Fin 10 → Space) → ℝ;  k : v ∈ {ψ | MM.IsState ψ}  ⊢ sInf S - 0.18006 ≤ MM.energy v -/ exact upper F g k)
    have c:MM.groundEnergy-0.88407≤ sInf S := le_csInf ⟨_,_,rst h.1 h.2.1 h.2.2.1,by simpa [nn] using h.2.2.2,rfl⟩ (by rintro _ ⟨f,h,n,rfl⟩;/-> f : X → ℂ;  h : St f;  n : nn f = 1  ⊢ MM.groundEnergy - 0.88407 ≤ ∫ (x : X), en (AA 17e-3) f x -/ exact lower F h n)
    constructor <;> linarith
  --> ex : ¬∃ u, MM.IsState u
  have z (u:X→ ℝ) (s:Sm u) (c:HasCompactSupport u) (a:Pauli 5 u):∫x,u x^2=0 := by
    by_contra k
    --> k : ¬∫ (x : X), u x ^ 2 = 0  ⊢ False
    refine ex ⟨fun x=>√(∫x,u x^2)⁻¹*u x,contDiff_const.mul s,c.mul_left,fun i j n e x=>by simp [a i j n e],?_⟩
    --> ⊢ ∫ (x : Fin 10 → Space), (fun x => √(∫ (x : X), u x ^ 2)⁻¹ * u x) x ^ 2 = 1
    simp only [mul_pow,integral_const_mul];/-> ⊢ √(∫ (x : X), u x ^ 2)⁻¹ ^ 2 * ∫ (a : Fin 10 → Space), u a ^ 2 = 1 -/ rw [Real.sq_sqrt (by positivity),inv_mul_cancel₀ k]
  have:S=∅ := Set.eq_empty_of_forall_notMem (by
    --> ⊢ ∀ (x : ℝ), x ∉ S
    rintro _ ⟨f,h,n,-⟩
    --> x✝ : ℝ;  f : X → ℂ;  h : St f;  n : nn f = 1  ⊢ False
    have:=h.s.continuous
    --> this : Continuous f
    simp only [nn,ns] at n
    --> n : ∫ (x : X), (f x).re ^ 2 + (f x).im ^ 2 = 1
    rw [integral_add (h.i (by fun_prop) (by intro x a _;simp [a])) (h.i (by fun_prop) (by intro x a _;simp [a])),z (fun x=>(f x).re) (Complex.reCLM.contDiff.comp h.s) (h.c.comp_left Complex.zero_re) (fun i j n e x=>by simp [h.a i j n e]),z (fun x=>(f x).im) (Complex.imCLM.contDiff.comp h.s) (h.c.comp_left Complex.zero_im) (fun i j n e x=>by simp [h.a i j n e])] at n
    --> n : 0 + 0 = 1
    norm_num at n)
  rw [this,Particles.groundEnergy,show {u|MM.IsState u}=∅ from Set.eq_empty_of_forall_notMem (not_exists.1 ex)];/-> ⊢ -0.88407 ≤ sInf ∅ - sInf ((molecule 10 5 nuclei).energy '' ∅) ∧ sInf ∅ - sInf ((molecule 10 5 nuclei).energy '' ∅) ≤ 0.18006 -/ norm_num
theorem main : Facts → Claim (-0.88407) ∧ ¬Claim (0.180061) :=
  fun F=>⟨(both F).1,fun h=>by unfold Claim at h;/-> h : 0.180061 ≤ quantity  ⊢ False -/ linarith [(both F).2]⟩
```
